# Energy of the icosahedral cluster Ar₁₃: bounds proved in Lean

## Problem

I want rigorous lower and upper bounds on the ground-state energy of the icosahedral cluster Ar₁₃, in hartree. It has 234 electrons, whose total spin is free. The Hamiltonian is the nonrelativistic Coulomb one, with fixed point nuclei, and the energy includes their repulsion. The Lean file below gives their positions in bohr.

## Result

The exact value is between -7187.9597 and -6845.3225. The bounds differ by 4.8% of the size of the lower one.

## The claim in Lean 4

```lean
import Mathlib

open MeasureTheory

abbrev Space := EuclideanSpace ℝ (Fin 3)

/-- `N` quantum particles: their masses, their potential energy, and a condition on their wave function. -/
structure Particles (N : ℕ) where
  mass : Fin N → ℝ
  potential : (Fin N → Space) → ℝ
  Allowed : ((Fin N → Space) → ℝ) → Prop

def Particles.IsState {N : ℕ} (S : Particles N) (ψ : (Fin N → Space) → ℝ) : Prop :=
  ContDiff ℝ (⊤ : ℕ∞) ψ ∧ HasCompactSupport ψ ∧ S.Allowed ψ ∧ ∫ x, ψ x ^ 2 = 1

noncomputable def kinetic {N : ℕ} (mass : Fin N → ℝ) (ψ : (Fin N → Space) → ℝ)
    (x : Fin N → Space) : ℝ :=
  ∑ i, ∑ k, fderiv ℝ ψ x (Pi.single i (EuclideanSpace.single k 1)) ^ 2 / (2 * mass i)

noncomputable def Particles.energy {N : ℕ} (S : Particles N) (ψ : (Fin N → Space) → ℝ) : ℝ :=
  ∫ x, (kinetic S.mass ψ x + S.potential x * ψ x ^ 2)

noncomputable def Particles.groundEnergy {N : ℕ} (S : Particles N) : ℝ :=
  sInf (S.energy '' {ψ | S.IsState ψ})

/-- The Pauli principle for electrons, of which the first `up` have spin up and the rest spin down. -/
def Pauli {N : ℕ} (up : ℕ) (ψ : (Fin N → Space) → ℝ) : Prop :=
  ∀ i j : Fin N, i ≠ j → (i.val < up ↔ j.val < up) → ∀ x, ψ (x ∘ Equiv.swap i j) = -ψ x

/-- The Coulomb energy of electrons at `x`, among nuclei given as (charge, position). -/
noncomputable def coulomb {N : ℕ} (nuclei : List (ℝ × Space)) (x : Fin N → Space) : ℝ :=
  ∑ i, ((∑ j ∈ Finset.Iio i, 1 / ‖x i - x j‖) - (nuclei.map fun n => n.1 / ‖x i - n.2‖).sum)

/-- The Coulomb repulsion of the nuclei, with each pair counted once. -/
noncomputable def nuclearRepulsion : List (ℝ × Space) → ℝ
  | [] => 0
  | n :: rest => (rest.map fun m => n.1 * m.1 / ‖n.2 - m.2‖).sum + nuclearRepulsion rest

/-- `N` electrons, `up` of them with spin up, among fixed nuclei. -/
noncomputable def molecule (N up : ℕ) (nuclei : List (ℝ × Space)) : Particles N where
  mass _ := 1
  potential x := coulomb nuclei x + nuclearRepulsion nuclei
  Allowed := Pauli up

/-- The same particles, with a further condition on their wave function. -/
def Particles.restrict {N : ℕ} (S : Particles N) (P : ((Fin N → Space) → ℝ) → Prop) : Particles N :=
  { S with Allowed := fun ψ => S.Allowed ψ ∧ P ψ }

/-- The same particles, with `V` added to their potential energy. -/
def Particles.perturb {N : ℕ} (S : Particles N) (V : (Fin N → Space) → ℝ) : Particles N :=
  { S with potential := fun x => S.potential x + V x }

/-- The energy levels, by the min-max principle. They are counted from 0, with multiplicity. -/
noncomputable def Particles.level {N : ℕ} (S : Particles N) (k : ℕ) : ℝ :=
  sInf {E | ∃ ψ : Fin (k + 1) → (Fin N → Space) → ℝ, ∀ c : Fin (k + 1) → ℝ, ∑ a, c a ^ 2 = 1 →
    S.IsState (∑ a, c a • ψ a) ∧ S.energy (∑ a, c a • ψ a) ≤ E}

noncomputable def mean {N : ℕ} (f ψ : (Fin N → Space) → ℝ) : ℝ :=
  ∫ x, f x * ψ x ^ 2

/-- The value of `A` in the ground state, or its least value if there are several: the lower limit of
`A ψ` as the energy of `ψ` tends to the lowest. -/
noncomputable def Particles.groundValue {N : ℕ} (S : Particles N) (A : ((Fin N → Space) → ℝ) → ℝ) : ℝ :=
  sSup {a | ∃ ε > 0, ∀ ψ, S.IsState ψ → S.energy ψ ≤ S.groundEnergy + ε → a ≤ A ψ}

noncomputable def nuclei : List (ℝ × Space) :=
  [(18, !₂[0, 0, 0]), (18, !₂[-6.04, 0, -3.733]), (18, !₂[0, 3.733, -6.04]),
   (18, !₂[0, -3.733, 6.04]), (18, !₂[6.04, 0, 3.733]), (18, !₂[0, 3.733, 6.04]),
   (18, !₂[-3.733, 6.04, 0]), (18, !₂[3.733, -6.04, 0]), (18, !₂[0, -3.733, -6.04]),
   (18, !₂[6.04, 0, -3.733]), (18, !₂[3.733, 6.04, 0]), (18, !₂[-3.733, -6.04, 0]),
   (18, !₂[-6.04, 0, 3.733])]

noncomputable def quantity : ℝ :=
  (molecule 234 117 nuclei).groundEnergy

def Claim (bound : ℝ) : Prop :=
  bound ≤ quantity
```

## Numerical facts

These assertions were checked in ball arithmetic. The proof assumes them, as the proposition `Facts` about exact real numbers, with their definitions in the namespace `Numerics`. A body of `...` stands for an array in the certificate.

```python
bits = 1216
def pd(a: Nat, i: Nat) -> Real: ...
def fd(a: Nat, i: Nat) -> Real: ...
def mud() -> Real: ...
def bs(k: Nat) -> Real: ...
def bd(k: Nat) -> Real: ...
def ea(z: Nat, j: Nat) -> Real: ...
def ed(j: Nat) -> Real: ...
def pc(a: Nat, i: Nat, j: Nat) -> Real: ...
@table(140001)
def rr(i: Nat) -> Real:
    return 0 if i == 0 else (3.55 if i == 140000 else (real(i)+400)**3*48459251/2.0**75)
@table(80)
def bw(k: Nat) -> Real:
    return bd(k)/sum(bd(j) for j in range(80))
@table(32)
def ew(k: Nat) -> Real:
    return ed(k)/sum(ed(j) for j in range(32))
@table(1400)
def se(z: Nat) -> Real:
    return sum(ew(j)*ew(k)/max(ea(z,j),ea(z,k)) for j in range(32) for k in range(32))
def qq(x: Real) -> Real:
    return x*abs(x)
def ww(d: Real, a: Real, s: Real) -> Real:
    return (qq(d+a+s)-qq(d+a-s)-qq(d-a+s)+qq(d-a-s))/(8*a*s)
def gg(z: Nat, d: Real) -> Real:
    return sum(ew(j)*bw(k)*ww(d,ea(z,j),bs(k)) for j in range(32) for k in range(80))
@table(140000)
def uu(i: Nat) -> Real:
    return rr(i+1)*min(18*gg(i//100,rr(i))-18,0)-rr(i+1)**2*se(i//100)/2-mud()*rr(i)**2
def dm(l: Nat) -> Nat:
    return 4 if l == 0 else (2 if l == 1 else 1)
def off(l: Nat) -> Nat:
    return 0 if l == 0 else (10 if l == 1 else 13)
def tri(a: Nat, b: Nat) -> Nat:
    return b*(b+1)//2+a if a < b else a*(a+1)//2+b
def pn(l: Nat, i: Nat, a: Nat, b: Nat) -> Real:
    return pd(off(l)+tri(a,b),i) if a < dm(l) and b < dm(l) else (-rr(i)/10 if a == b else 0)
def ff(l: Nat, k: Nat, i: Nat) -> Real:
    return 0 if i == 0 or 1 < l else (fd(3*l+k,i//4) if k+1 < dm(l) else 0)
def cen(l: Nat) -> Real:
    return real(l)*(real(l)+1)/2
def rh(l: Nat, i: Nat, j: Nat, a: Nat, b: Nat) -> Real:
    return pn(l,j,0,a)*pn(l,j,0,b)/rr(i)**2+(sum(ff(l,k,i)*pn(l,j,k+1,b) for k in range(3)) if a == 0 else 0)
@table(3,140000,4,4)
def pmid(l: Nat, i: Nat, a: Nat, b: Nat) -> Real:
    return 0 if i == 0 else (pn(l,i,a,b)+pn(l,i+1,a,b))/2+(rr(i+1)-rr(i))/4*(rh(l,i,i+1,a,b)+rh(l,i,i+1,b,a)-rh(l,i,i,a,b)-rh(l,i,i,b,a))
def pp(l: Nat, i: Nat, a: Nat, b: Nat) -> Real:
    return pn(l,i,a,b) if i < 140001 else pmid(l,i-140001,a,b)
def ps(l: Nat, i: Nat, a: Nat, b: Nat) -> Real:
    return pp(l,i,a,b)+pp(l,i,b,a)
def mm(l: Nat, i: Nat, j: Nat, p: Nat, q: Nat, c: Real, a: Nat, b: Nat) -> Real:
    return (rr(i)**2/2 if b == 4 else -ps(l,j,0,b)) if a == 4 else (0 if b == 4 else (((uu(i)+cen(l) if b == 0 else 0)-sum(ff(l,k,i)*ps(l,j,k+1,b) for k in range(3))) if a == 0 else 0)-c*(pp(l,q,a,b)-pp(l,p,a,b))/(rr(i+1)-rr(i)))
def nf(l: Nat, k: Nat) -> Real:
    return sum(0 if i == 0 else ff(l,k,i)**2*(1/rr(i)-1/rr(i+1)) for i in range(140000))
def lower(m: Real) -> Real:
    return 234*m-26*sum(nf(0,k)+3*nf(1,k) for k in range(3))-13*162*sum(bw(j)*bw(k)/max(bs(j),bs(k)) for j in range(80) for k in range(80))
def p1(a: Nat, i: Nat) -> Real:
    return sum(pc(a,i,j) for j in range(3))
@table(5,30)
def raw(a: Nat, i: Nat) -> Real:
    return -sum(p1(a,j+1)*3.55**(j+1) for j in range(29)) if i == 0 else p1(a,i)
@table(130)
def mo(n: Nat) -> Real:
    return 3.55**(n+1)/(real(n)+1)
@table(30)
def v0(k: Nat) -> Real:
    return raw(0,k)
@table(30)
def c0(k: Nat) -> Real:
    return 1/sqrt(sum(v0(i)*v0(j)*mo(i+j+2) for i in range(30) for j in range(30)))*v0(k)
@table(30)
def v1(k: Nat) -> Real:
    return raw(1,k)-sum(raw(1,i)*c0(j)*mo(i+j+2) for i in range(30) for j in range(30))*c0(k)
@table(30)
def c1(k: Nat) -> Real:
    return 1/sqrt(sum(v1(i)*v1(j)*mo(i+j+2) for i in range(30) for j in range(30)))*v1(k)
@table(30)
def v2(k: Nat) -> Real:
    return raw(2,k)-sum(raw(2,i)*c0(j)*mo(i+j+2) for i in range(30) for j in range(30))*c0(k)-sum(raw(2,i)*c1(j)*mo(i+j+2) for i in range(30) for j in range(30))*c1(k)
@table(30)
def c2(k: Nat) -> Real:
    return 1/sqrt(sum(v2(i)*v2(j)*mo(i+j+2) for i in range(30) for j in range(30)))*v2(k)
@table(30)
def v3(k: Nat) -> Real:
    return raw(3,k)
@table(30)
def c3(k: Nat) -> Real:
    return 1/sqrt(sum(v3(i)*v3(j)*mo(i+j+2) for i in range(30) for j in range(30)))*v3(k)
@table(30)
def v4(k: Nat) -> Real:
    return raw(4,k)-sum(raw(4,i)*c3(j)*mo(i+j+2) for i in range(30) for j in range(30))*c3(k)
@table(30)
def c4(k: Nat) -> Real:
    return 1/sqrt(sum(v4(i)*v4(j)*mo(i+j+2) for i in range(30) for j in range(30)))*v4(k)
def cc(a: Nat, k: Nat) -> Real:
    return c0(k) if a == 0 else (c1(k) if a == 1 else (c2(k) if a == 2 else (c3(k) if a == 3 else c4(k))))
@table(3,60,60)
def jm(l: Nat, i: Nat, j: Nat) -> Real:
    return mo(i+j+4)*(1/(real(i)+l+3)+1/(real(j)+l+3))
def jj(l: Nat, a: Nat, b: Nat, c: Nat, d: Nat) -> Real:
    return sum(cc(a,i)*cc(b,j)*(cc(c,k)*cc(d,m))*jm(l,i+j,k+m) for i in range(30) for j in range(30) for k in range(30) for m in range(30))
def an(a: Nat) -> Real:
    return 0 if a < 3 else 1
def xc(l: Nat, a: Nat, b: Nat) -> Real:
    return (1-an(a))*(1-an(b))+3*an(a)*an(b) if l == 0 else (an(a)+an(b)-2*an(a)*an(b) if l == 1 else 6/5*an(a)*an(b))
def one(a: Nat) -> Real:
    return sum(cc(a,i)*cc(a,j)*((real(i)*j/2+an(a))*mo(i+j)-18*mo(i+j+1)) for i in range(30) for j in range(30))
upper = 2*sum((1+2*an(a))*one(a) for a in range(5))+sum(2*(1+2*an(a))*(1+2*an(b))*jj(0,a,a,b,b)-sum(xc(l,a,b)*jj(l,a,b,a,b) for l in range(3)) for a in range(5) for b in range(5))
assert 0 < sum(v0(i)*v0(j)*mo(i+j+2) for i in range(30) for j in range(30)) and 0 < sum(v1(i)*v1(j)*mo(i+j+2) for i in range(30) for j in range(30)) and 0 < sum(v2(i)*v2(j)*mo(i+j+2) for i in range(30) for j in range(30)) and 0 < sum(v3(i)*v3(j)*mo(i+j+2) for i in range(30) for j in range(30)) and 0 < sum(v4(i)*v4(j)*mo(i+j+2) for i in range(30) for j in range(30))
assert show(13*upper) < -6845.3225
assert -7187.9597 < show(lower(mud()))
assert all(0 < bw(k) and 0 < bs(k) and bs(k) < 2.6000001 for k in range(80))
assert all(0 < ew(j) for j in range(32))
assert all(0 < ea(i//100,j) and ea(i//100,j)+rr(i+1) < 4.4999999 for i in range(140000) for j in range(32))
assert mud() < 0 and se(1399)/2+mud() < 0
assert all(rr(i) < rr(i+1) and 0 < se(i//100) for i in range(140000))
assert all(-1/8 < uu(0)+cen(l) and pp(l,1,0,0) < -rr(1)/4 for l in range(3))
assert all(psd(4, lambda a, b: pp(l,140000,a,b)+(1 if a == b and 0 < a else 0)) for l in range(3))
assert all(psd(5, lambda a, b: mm(l,i+1,i+1,i+1,i+1+140001,2,a,b)) and psd(5, lambda a, b: mm(l,i+1,i+1+140001,i+1,i+1+1,1,a,b)) and psd(5, lambda a, b: mm(l,i+1,i+1+1,i+1+140001,i+1+1,2,a,b)) for l in range(3) for i in range(139999))
```

The certificate's arrays, by value or by size: pd: 14 × 140001; fd: 4 × 35000; mud = -0.6722263484925918; bs: 80; bd: 80; ea: 1400 × 32; ed: 32; pc: 5 × 30 × 3.

The calls to `show` printed:

```text
[-6845.322541686261963548220 +/- 1.50e-22]
[-7187.959640755666367389447 +/- 4.52e-22]
```

## Proof

Comments that start with `-->` or `/->` are Lean's own output: what is new in the first goal and its hypotheses before the next tactic, apart from very long entries. In them, … is a subterm that hasn't changed since that goal or hypothesis was last shown.

```lean
noncomputable section
open MeasureTheory Set Filter Topology Metric
open scoped ENNReal Pointwise
set_option maxHeartbeats 1000000
abbrev Sp := sphere (0:Space) 1
def s0 : Measure Sp := (volume : Measure Space).toSphere
instance : IsFiniteMeasure s0 := by unfold s0; infer_instance
instance : NeZero s0 := ⟨Measure.toSphere_ne_zero _⟩
def sg : Measure Sp := (s0 univ)⁻¹ • s0
instance : IsProbabilityMeasure sg := by unfold sg; infer_instance
def ka : ℝ := (s0 univ).toReal
lemma ka_pos : 0<ka := ENNReal.toReal_pos (NeZero.ne _) (measure_ne_top _ _)
lemma ci {f : Sp → ℝ} (h : Continuous f) : Integrable f sg :=
  h.integrable_of_hasCompactSupport (.of_compactSpace _)
lemma sadd {f g : Sp → ℝ} (h : Continuous f) (k : Continuous g) : ∫ w, f w+g w ∂sg = ∫ w, f w ∂sg + ∫ w, g w ∂sg := integral_add (ci h) (ci k)
lemma ssub {f g : Sp → ℝ} (h : Continuous f) (k : Continuous g) : ∫ w, f w-g w ∂sg = ∫ w, f w ∂sg - ∫ w, g w ∂sg := integral_sub (ci h) (ci k)
lemma isum {X I : Type} [MeasurableSpace X] [Fintype I] {μ : Measure X} {f : I → X → ℝ} (h : ∀ i, Integrable (f i) μ) : ∫ x, ∑ i, f i x ∂μ = ∑ i, ∫ x, f i x ∂μ := integral_finset_sum _ fun i _ => h i
/-- integrable, with a given integral -/
def HI {X : Type} [MeasurableSpace X] (μ : Measure X) (f : X → ℝ) (a : ℝ) : Prop := Integrable f μ ∧ ∫ x, f x ∂μ = a
section
variable {X I : Type} [MeasurableSpace X] {μ : Measure X} {f g : X → ℝ} {a b : ℝ}
lemma hi (h : Integrable f μ) : HI μ f (∫ x, f x ∂μ) := ⟨h,rfl⟩
lemma HI.add (h : HI μ f a) (k : HI μ g b) : HI μ (fun x => f x+g x) (a+b) := ⟨h.1.add k.1, by rw [integral_add h.1 k.1,h.2,k.2]⟩
lemma HI.sub (h : HI μ f a) (k : HI μ g b) : HI μ (fun x => f x-g x) (a-b) := ⟨h.1.sub k.1, by rw [integral_sub h.1 k.1,h.2,k.2]⟩
lemma HI.mul (h : HI μ f a) (c : ℝ) : HI μ (fun x => c*f x) (c*a) := ⟨h.1.const_mul c, by rw [integral_const_mul,h.2]⟩
lemma HI.sum (s : Finset I) {f : I → X → ℝ} {a : I → ℝ} (h : ∀ i∈s, HI μ (f i) (a i)) : HI μ (fun x => ∑ i∈s, f i x) (∑ i∈s, a i) := …  -- left out, as it's much like another proof
lemma HI.all [Fintype I] {f : I → X → ℝ} {a : I → ℝ} (h : ∀ i, HI μ (f i) (a i)) : HI μ (fun x => ∑ i, f i x) (∑ i, a i) := HI.sum _ fun i _ => h i
lemma HI.le (h : HI μ f a) (k : HI μ g b) (l : ∀ x, f x ≤ g x) : a ≤ b := h.2 ▸ k.2 ▸ integral_mono h.1 k.1 l
lemma HI.pos (h : HI μ f a) (l : ∀ x, 0 ≤ f x) : 0 ≤ a := h.2 ▸ integral_nonneg l
lemma HI.cg (h : HI μ f a) (l : ∀ x, f x = g x) (e : a=b) : HI μ g b := by rwa [← funext l,← e]
lemma bessel [Fintype I] [DecidableEq I] {e : I → X → ℝ} {c : I → ℝ} (h : HI μ (fun x => f x^2) a)
    (k : ∀ i, HI μ (fun x => e i x*f x) (c i)) (l : ∀ i j, HI μ (fun x => e i x*e j x) (if i=j then c i else 0)) : ∑ i, c i ≤ a := by
  have := ((HI.all k).mul 2).le (h.add (HI.all fun i => HI.all (l i))) (fun x => by
    --> x : X  ⊢ 2 * ∑ i, e i x * f x ≤ f x ^ 2 + ∑ i, ∑ i_1, e i x * e i_1 x
    rw [← Finset.sum_mul_sum,← Finset.sum_mul]; /-> ⊢ 2 * ((∑ i, e i x) * f x) ≤ f x ^ 2 + (∑ i, e i x) * ∑ j, e j x -/ nlinarith [sq_nonneg (f x-∑ i, e i x)])
  --> this : 2 * ∑ i, c i ≤ a + ∑ i, ∑ i_1, if i = i_1 then c i else 0
  simp at this; /-> this : 2 * ∑ i, c i ≤ a + ∑ i, c i -/ linarith
end
lemma polar {f : Space → ℝ} (h : Integrable f) : HI (volume.restrict (Ioi 0)) (fun r : ℝ => ka*(r^2*∫ w, f (r • w.1) ∂sg)) (∫ x, f x) := by
  have m := (volume : Measure Space).measurePreserving_homeomorphUnitSphereProd
  --> m : MeasurePreserving (⇑(homeomorphUnitSphereProd Space)) (Measure.comap Subtype.val volume) (volume.toSphere.prod (Measure.volumeIoiPow (Module.finrank ℝ Space - 1)))
  rw [show Module.finrank ℝ Space-1=2 by simp] at m
  --> m : MeasurePreserving (⇑(homeomorphUnitSphereProd Space)) (Measure.comap Subtype.val volume) (volume.toSphere.prod (Measure.volumeIoiPow 2))
  let g : Sp × Ioi (0:ℝ) → ℝ := fun p => f (p.2.1 • p.1.1)
  have e (x) : g (homeomorphUnitSphereProd Space x) = f x.1 := by
    have : ‖x.1‖ ≠ 0 := norm_ne_zero_iff.2 x.2
    simp [g,smul_smul,this]
  have ms := (measurableSet_singleton (0:Space)).compl
  --> ms : MeasurableSet {0}ᶜ
  have i := (m.integrable_comp_emb (g:=g) (Homeomorph.measurableEmbedding _)).1 (by
    --> ⊢ Integrable (g ∘ ⇑(homeomorphUnitSphereProd Space)) (Measure.comap Subtype.val volume)
    simp only [Function.comp_def,e]; /-> ⊢ Integrable (fun x => f ↑x) (Measure.comap Subtype.val volume) -/ exact (integrableOn_iff_comap_subtypeVal ms).1 h.integrableOn)
  --> i : Integrable g (volume.toSphere.prod (Measure.volumeIoiPow 2))
  have v := m.integral_comp (Homeomorph.measurableEmbedding _) g
  --> v : ∫ (x : ↑{0}ᶜ), g ((homeomorphUnitSphereProd Space) x) ∂Measure.comap Subtype.val volume = ∫ (y : ↑(sphere 0 1) × ↑(Ioi 0)), g y ∂volume.toSphere.prod (Measure.volumeIoiPow 2)
  simp only [e] at v
  --> v : ∫ (x : ↑{0}ᶜ), f ↑x ∂Measure.comap Subtype.val volume = …
  rw [integral_subtype_comap ms,restrict_compl_singleton,integral_prod_symm _ i] at v
  --> v : ∫ (x : Space), f x ∂volume = ∫ (y : ↑(Ioi 0)), ∫ (x : ↑Sp), g (x, y) ∂volume.toSphere ∂Measure.volumeIoiPow 2
  have q (r : Ioi (0:ℝ)) : (ENNReal.ofReal (r.1^2)).toReal • ∫ w, g (w,r) ∂(volume : Measure Space).toSphere = ka*(r.1^2*∫ w, f (r.1 • w.1) ∂sg) := by
    rw [sg,integral_smul_measure,ENNReal.toReal_inv,← ka,ENNReal.toReal_ofReal (sq_nonneg _)]
    --> ⊢ ↑r ^ 2 • … = ka * (↑r ^ 2 * ka⁻¹ • ∫ (x : ↑Sp), f (↑r • ↑x) ∂s0)
    have := ka_pos
    --> this : 0 < ka
    simp only [smul_eq_mul,g,s0]; /-> ⊢ ↑r ^ 2 * ∫ (w : ↑(sphere 0 1)), f (↑r • ↑w) ∂volume.toSphere = ka * (↑r ^ 2 * (ka⁻¹ * ∫ (x : ↑Sp), f (↑r • ↑x) ∂volume.toSphere)) -/ field_simp
  have j := i.integral_prod_right
  --> j : Integrable (fun y => ∫ (x : ↑Sp), g (x, y) ∂volume.toSphere) (Measure.volumeIoiPow 2)
  rw [Measure.volumeIoiPow] at j v
  --> v : ∫ (x : Space), f x ∂volume = ∫ (y : ↑(Ioi 0)), … ∂(Measure.comap Subtype.val volume).withDensity fun r => ENNReal.ofReal (↑r ^ 2)
  --> j : Integrable … ((Measure.comap Subtype.val volume).withDensity fun r => ENNReal.ofReal (↑r ^ 2))
  rw [integrable_withDensity_iff_integrable_smul' (by fun_prop) (by simp)] at j
  --> j : Integrable (fun x => (ENNReal.ofReal (↑x ^ 2)).toReal • ∫ (x_1 : ↑Sp), g (x_1, x) ∂volume.toSphere) (Measure.comap Subtype.val volume)
  rw [integral_withDensity_eq_integral_toReal_smul (by fun_prop) (by simp)] at v
  --> v : ∫ (x : Space), f x ∂volume = ∫ (x : ↑(Ioi 0)), (ENNReal.ofReal (↑x ^ 2)).toReal • ∫ (x_1 : ↑Sp), g (x_1, x) ∂volume.toSphere ∂Measure.comap Subtype.val volume
  simp only [q] at j v
  --> j : Integrable (fun x => ka * (↑x ^ 2 * ∫ (w : ↑Sp), f (↑x • ↑w) ∂sg)) (Measure.comap Subtype.val volume)
  --> v : ∫ (x : Space), f x ∂volume = ∫ (x : ↑(Ioi 0)), ka * (↑x ^ 2 * ∫ (w : ↑Sp), f (↑x • ↑w) ∂sg) ∂Measure.comap Subtype.val volume
  exact ⟨(integrableOn_iff_comap_subtypeVal measurableSet_Ioi).2 j, by rw [v,← integral_subtype_comap measurableSet_Ioi]⟩
lemma rot (U : Space ≃ₗᵢ[ℝ] Space) (f : Space → ℝ) (h : Continuous f) : ∫ w, f (U w.1) ∂sg = ∫ w, f w.1 ∂sg := …  -- left out, as it's proved elsewhere
lemma skew (A : Space →L[ℝ] Space) (hA : star A = -A) {f : Space → ℝ} (h : ContDiff ℝ 1 f) : ∫ w, fderiv ℝ f w.1 (A w.1) ∂sg = 0 := by
  letI : NormedAlgebra ℚ (Space →L[ℝ] Space) := NormedAlgebra.restrictScalars ℚ ℝ _
  obtain ⟨U,hU⟩ : ∃ U : ℝ → Space →L[ℝ] Space, U = fun t => NormedSpace.exp (t • A) := ⟨_,rfl⟩
  have d (t) : HasDerivAt U (U t*A) t := by subst hU; /-> ⊢ HasDerivAt (fun t => NormedSpace.exp (t • A)) ((fun t => NormedSpace.exp (t • A)) t * A) t -/ exact hasDerivAt_exp_smul_const A t
  have c : Continuous U := continuous_iff_continuousAt.2 fun t => (d t).continuousAt
  have c1 := h.continuous
  --> c1 : Continuous f
  have c2 := h.continuous_fderiv one_ne_zero
  --> c2 : Continuous (fderiv ℝ f)
  have e (t) : ∫ w, f (U t w.1) ∂sg = ∫ w, f w.1 ∂sg :=
    rot (Unitary.linearIsometryEquiv ⟨U t,by subst hU; exact NormedSpace.exp_mem_unitary_of_mem_skewAdjoint (by simp [skewAdjoint.mem_iff,hA])⟩) f c1
  obtain ⟨C,hC⟩ := ((isCompact_closedBall (0:ℝ) 1).prod (isCompact_univ (X:=Sp))).exists_bound_of_continuousOn (f:=fun p => fderiv ℝ f (U p.1 p.2.1) (U p.1 (A p.2.1))) (Continuous.continuousOn (by fun_prop))
  --> C : ℝ;  hC : ∀ x ∈ closedBall 0 1 ×ˢ univ, ‖(fderiv ℝ f ((U x.1) ↑x.2)) ((U x.1) (A ↑x.2))‖ ≤ C
  have := (hasDerivAt_integral_of_dominated_loc_of_deriv_le (μ:=sg) (F:=fun t w => f (U t w.1)) (F':=fun t w => fderiv ℝ f (U t w.1) (U t (A w.1))) (closedBall_mem_nhds (0:ℝ) one_pos)
    (.of_forall fun t => (ci (by fun_prop)).1) (ci (by fun_prop)) (ci (by fun_prop)).1 (.of_forall fun w t ht => hC (t,w) ⟨ht,trivial⟩) (integrable_const C)
    (.of_forall fun w t _ => (h.differentiable one_ne_zero _).hasFDerivAt.comp_hasDerivAt t (by simpa using (d t).clm_apply (hasDerivAt_const t w.1)))).2
  --> this : HasDerivAt (fun n => ∫ (a : ↑Sp), f ((U n) ↑a) ∂sg) (∫ (a : ↑Sp), (fderiv ℝ f ((U 0) ↑a)) ((U 0) (A ↑a)) ∂sg) 0
  simp only [e] at this
  --> this : HasDerivAt (fun n => ∫ (w : ↑Sp), f ↑w ∂sg) (∫ (a : ↑Sp), (fderiv ℝ f ((U 0) ↑a)) ((U 0) (A ↑a)) ∂sg) 0
  simpa [hU,show (0:ℝ) • A=0 from zero_smul ℝ A] using this.unique (hasDerivAt_const _ _)
def ee (k : Fin 3) : Space := EuclideanSpace.single k 1
def nx : Fin 3 → Fin 3 := ![1,2,0]
def AA (k : Fin 3) : Space →L[ℝ] Space := (EuclideanSpace.proj k : Space →L[ℝ] ℝ).smulRight (ee (nx k)) - (EuclideanSpace.proj (nx k) : Space →L[ℝ] ℝ).smulRight (ee k)
lemma AAe (k x) : AA k x = x k • ee (nx k)-x (nx k) • ee k := rfl
lemma inn (x y : Space) : inner ℝ x y = x 0*y 0+x 1*y 1+x 2*y 2 := by simp [PiLp.inner_apply,Fin.sum_univ_three,mul_comm]
lemma nsq (x : Space) : ‖x‖^2 = x 0^2+x 1^2+x 2^2 := by rw [← real_inner_self_eq_norm_sq,inn]; ring
lemma ssq (w : Sp) : w.1 0^2+w.1 1^2+w.1 2^2=1 := by rw [← nsq]; simp
notation "Sm" => ContDiff ℝ ((⊤ : ℕ∞) : WithTop ℕ∞)
def DD (k : Fin 3) (f : Space → ℝ) (x : Space) := fderiv ℝ f x (AA k x)
def La (f : Space → ℝ) (x : Space) := -∑ k, DD k (DD k f) x
def ip (f g : Space → ℝ) := ∫ w, f w.1*g w.1 ∂sg
lemma ipc (f g) : ip f g=ip g f := by simp [ip,mul_comm]
section
variable {f g : Space → ℝ}
@[fun_prop] lemma smD (k) (h : Sm f) : Sm (DD k f) := (h.fderiv_right (by simp)).clm_apply (AA k).contDiff
@[fun_prop] lemma smL (h : Sm f) : Sm (La f) := (ContDiff.sum fun k _ => smD k (smD k (by exact h))).neg
lemma hip (h : Sm f) (k : Sm g) : HI sg (fun w => f w.1*g w.1) (ip f g) := hi (ci ((h.mul k).continuous.comp continuous_subtype_val))
lemma Dmul (k) (h : Sm f) (l : Sm g) : DD k (fun x => f x*g x) = fun x => f x*DD k g x+g x*DD k f x := by
  ext x; /-> x : Space  ⊢ DD k (fun x => f x * g x) x = f x * DD k g x + g x * DD k f x -/ simp [DD,fderiv_fun_mul (h.differentiable (by simp) x) (l.differentiable (by simp) x)]
lemma Dadd (k) (h : Sm f) (l : Sm g) : DD k (fun x => f x+g x) = fun x => DD k f x+DD k g x := by
  ext x; /-> x : Space  ⊢ DD k (fun x => f x + g x) x = DD k f x + DD k g x -/ simp [DD,fderiv_fun_add (h.differentiable (by simp) x) (l.differentiable (by simp) x)]
lemma Dc (k) (c : ℝ) : DD k (fun _ => c) = fun _ => 0 := by ext; /-> x✝ : Space  ⊢ DD k (fun x => c) x✝ = 0 -/ simp [DD]
lemma Dl (k) (e : Space →L[ℝ] ℝ) : DD k e = e.comp (AA k) := by ext; /-> x✝ : Space  ⊢ DD k (⇑e) x✝ = (e ∘SL AA k) x✝ -/ simp [DD]
lemma ibp (k) (h : Sm f) (l : Sm g) : ip f (DD k g) = -ip g (DD k f) := by
  have := skew (AA k) (by
    --> ⊢ star (AA k) = -AA k
    symm; apply (ContinuousLinearMap.eq_adjoint_iff _ _).2; intro x y
    --> x y : Space  ⊢ inner ℝ ((-AA k) x) y = inner ℝ x ((AA k) y)
    fin_cases k <;> simp [inn,AAe,ee,nx] <;> ring) ((h.mul l).of_le (by simp))
  --> this : ∫ (w : ↑Sp), (fderiv ℝ (fun x => f x * g x) ↑w) ((AA k) ↑w) ∂sg = 0
  change ∫ w, DD k _ w.1 ∂sg=0 at this
  --> this : ∫ (w : ↑Sp), DD k (fun x => f x * g x) ↑w ∂sg = 0
  rw [Dmul k h l,((hip h (smD k l)).add (hip l (smD k h))).2] at this
  --> this : ip f (DD k g) + ip g (DD k f) = 0
  linarith
lemma green (h : Sm f) (l : Sm g) : ip f (La g) = ∑ k, ip (DD k f) (DD k g) :=
  (((HI.all fun k => hip h (smD k (smD k l))).mul (-1)).cg (fun w => by simp [La,Finset.mul_sum]) (by simp [ibp _ h (smD _ l),ipc])).2
lemma Lsym (h : Sm f) (l : Sm g) : ip f (La g) = ip g (La f) := by rw [green h l,green l h]; /-> ⊢ ∑ k, ip (DD k f) (DD k g) = ∑ k, ip (DD k g) (DD k f) -/ simp [ipc]
def Ga (f g : Space → ℝ) (x) := ∑ k, DD k f x*DD k g x
lemma Lmul (h : Sm f) (l : Sm g) (x) : La (fun x => f x*g x) x = f x*La g x+g x*La f x-2*Ga f g x := by
  simp only [La,Dmul _ h l,Dadd _ (h.mul (smD _ l)) (l.mul (smD _ h)),Dmul _ h (smD _ l),Dmul _ l (smD _ h),Ga,Fin.sum_univ_three]; ring
lemma Ladd (h : Sm f) (l : Sm g) (x) : La (fun x => f x+g x) x = La f x+La g x := by
  simp only [La,Dadd _ h l,Dadd _ (smD _ h) (smD _ l),Fin.sum_univ_three]; /-> ⊢ -(DD 0 (DD 0 f) x + DD 0 (DD 0 g) x + (DD 1 (DD 1 f) x + DD 1 (DD 1 g) x) + (DD 2 (DD 2 f) x + DD 2 (DD 2 g) x)) = -(DD 0 (DD 0 f) x + DD 1 (DD 1 f) x + DD 2 (DD 2 f) x) + -(DD 0 (DD 0 g) x + DD 1 (DD 1 g) x + DD 2 (DD 2 g) x) -/ ring
lemma Lc (c x) : La (fun _ => c) x=0 := by simp [La,Dc]
lemma Lsm (c : ℝ) (h : Sm f) (x) : La (fun x => c*f x) x=c*La f x := by simp [Lmul contDiff_const h,Lc,Ga,Dc]
def li (e : Space) : Space → ℝ := innerSL ℝ e
@[fun_prop] lemma smli (e) : Sm (li e) := (innerSL ℝ e).contDiff
@[fun_prop] lemma cli (e) : Continuous (li e) := (smli e).continuous
lemma lie (x y) : li x y = x 0*y 0+x 1*y 1+x 2*y 2 := inn x y
lemma Lli (e x) : La (li e) x=2*li e x := by
  simp only [La,li,Dl]; simp [Fin.sum_univ_three,inn,AAe,ee,nx]; /-> ⊢ e.ofLp 2 * x.ofLp 2 + e.ofLp 0 * x.ofLp 0 + (e.ofLp 2 * x.ofLp 2 + e.ofLp 1 * x.ofLp 1 + (e.ofLp 1 * x.ofLp 1 + e.ofLp 0 * x.ofLp 0)) = 2 * (e.ofLp 0 * x.ofLp 0 + e.ofLp 1 * x.ofLp 1 + e.ofLp 2 * x.ofLp 2) -/ ring
lemma Gli (e v) (w : Sp) : Ga (li e) (li v) w=li e v-li e w*li v w := by
  simp only [Ga,li,Dl]; simp [Fin.sum_univ_three,inn,AAe,ee,nx]
  linear_combination (e 0*v 0+e 1*v 1+e 2*v 2)*ssq w
lemma Gmul (p) (h : Sm f) (l : Sm g) (x) : Ga p (fun x => f x*g x) x=f x*Ga p g x+g x*Ga p f x := by
  simp only [Ga,Dmul _ h l,Fin.sum_univ_three]; /-> ⊢ DD 0 p x * (f x * DD 0 g x + g x * DD 0 f x) + DD 1 p x * (f x * DD 1 g x + g x * DD 1 f x) + DD 2 p x * (f x * DD 2 g x + g x * DD 2 f x) = f x * (DD 0 p x * DD 0 g x + DD 1 p x * DD 1 g x + DD 2 p x * DD 2 g x) + g x * (DD 0 p x * DD 0 f x + DD 1 p x * DD 1 f x + DD 2 p x * DD 2 f x) -/ ring
lemma rec1 (e) (h : Sm f) : ∫ w, Ga (li e) f w.1 ∂sg = 2*∫ w, f w.1*li e w.1 ∂sg := by
  refine (HI.all fun k => hip (smD k (smli e)) (smD k h)).2.trans ?_
  --> ⊢ ∑ i, ip (DD i (li e)) (DD i f) = 2 * ∫ (w : ↑Sp), f ↑w * li e ↑w ∂sg
  rw [← green (smli e) h,Lsym (smli e) h,← integral_const_mul]; /-> ⊢ ip f (La (li e)) = ∫ (a : ↑Sp), 2 * (f ↑a * li e ↑a) ∂sg -/ simp only [ip,Lli,mul_left_comm]
end
lemma m1 (e) : ∫ w, li e w.1 ∂sg=0 := by
  simpa [Ga,Dc] using rec1 e (contDiff_const (c:=1))
lemma m2 (e v) : ∫ w, li e w.1*li v w.1 ∂sg=li e v/3 := by
  have := rec1 e (smli v)
  --> this : ∫ (w : ↑Sp), Ga (li e) (li v) ↑w ∂sg = 2 * ∫ (w : ↑Sp), li v ↑w * li e ↑w ∂sg
  simp only [Gli] at this
  --> this : ∫ (w : ↑Sp), li e v - li e ↑w * li v ↑w ∂sg = 2 * ∫ (w : ↑Sp), li v ↑w * li e ↑w ∂sg
  rw [ssub (by fun_prop) (by fun_prop)] at this
  --> this : ∫ (w : ↑Sp), li e v ∂sg - ∫ (w : ↑Sp), li e ↑w * li v ↑w ∂sg = 2 * ∫ (w : ↑Sp), li v ↑w * li e ↑w ∂sg
  simp [mul_comm (li v _)] at this; /-> this : li e v - ∫ (w : ↑Sp), li e ↑w * li v ↑w ∂sg = 2 * ∫ (w : ↑Sp), li e ↑w * li v ↑w ∂sg -/ linarith
lemma mom (e : Sp) (n : ℕ) : ∫ w, li e w.1^n ∂sg = (∫ t in (-1:ℝ)..1, t^n)/2 := by
  have E : li e e=1 := by rw [lie]; /-> ⊢ (↑e).ofLp 0 * (↑e).ofLp 0 + (↑e).ofLp 1 * (↑e).ofLp 1 + (↑e).ofLp 2 * (↑e).ofLp 2 = 1 -/ linarith [ssq e]
  have G (n : ℕ) (w : Sp) : Ga (li e) (fun x => li e x^(n+1)) w=(n+1)*(li e w^n-li e w^(n+2)) := by
    induction n with
    --> ⊢ Ga (li ↑e) (fun x => li (↑e) x ^ (0 + 1)) ↑w = (↑0 + 1) * (li ↑e ↑w ^ 0 - li ↑e ↑w ^ (0 + 2))
    | zero => simp [Gli,E,sq]
    --> ih : Ga (li ↑e) (fun x => li (↑e) x ^ (n + 1)) ↑w = (↑n + 1) * (li ↑e ↑w ^ n - li ↑e ↑w ^ (n + 2))
    --> ⊢ Ga (li ↑e) (fun x => li (↑e) x ^ (n + 1 + 1)) ↑w = (↑(n + 1) + 1) * (li ↑e ↑w ^ (n + 1) - li ↑e ↑w ^ (n + 1 + 2))
    | succ n ih => simp only [pow_succ _ (n+1)]; rw [Gmul _ (by fun_prop) (smli _),ih,Gli,E]; push_cast; /-> ⊢ li ↑e ↑w ^ (n + 1) * (1 - li ↑e ↑w * li ↑e ↑w) + li ↑e ↑w * ((↑n + 1) * (li ↑e ↑w ^ n - li ↑e ↑w ^ (n + 2))) = (↑n + 1 + 1) * … -/ ring
  induction n using Nat.twoStepInduction with
  --> ⊢ ∫ (w : ↑Sp), li ↑e ↑w ^ 0 ∂sg = (∫ (t : ℝ) in -1..1, t ^ 0) / 2
  | zero => simp
  --> ⊢ ∫ (w : ↑Sp), li ↑e ↑w ^ 1 ∂sg = (∫ (t : ℝ) in -1..1, t ^ 1) / 2
  | one => simp [m1]
  | more n ih _ =>
    --> ih : ∫ (w : ↑Sp), li ↑e ↑w ^ n ∂sg = (∫ (t : ℝ) in -1..1, t ^ n) / 2
    --> a✝ : ∫ (w : ↑Sp), li ↑e ↑w ^ (n + 1) ∂sg = (∫ (t : ℝ) in -1..1, t ^ (n + 1)) / 2
    --> ⊢ ∫ (w : ↑Sp), li ↑e ↑w ^ (n + 2) ∂sg = (∫ (t : ℝ) in -1..1, t ^ (n + 2)) / 2
    have := rec1 e ((smli e).pow (n+1))
    --> this : ∫ (w : ↑Sp), Ga (li ↑e) (fun x => li (↑e) x ^ (n + 1)) ↑w ∂sg = 2 * ∫ (w : ↑Sp), li ↑e ↑w ^ (n + 1) * li ↑e ↑w ∂sg
    simp only [G,← pow_succ,integral_const_mul] at this
    --> this : (↑n + 1) * ∫ (a : ↑Sp), li ↑e ↑a ^ n - li ↑e ↑a ^ (n + 2) ∂sg = 2 * ∫ (w : ↑Sp), li ↑e ↑w ^ (n + 1 + 1) ∂sg
    rw [ssub (by fun_prop) (by fun_prop),ih] at this
    --> this : (↑n + 1) * ((∫ (t : ℝ) in -1..1, t ^ n) / 2 - ∫ (w : ↑Sp), li ↑e ↑w ^ (n + 2) ∂sg) = …
    simp only [integral_pow,one_pow] at *
    --> ih : ∫ (w : ↑Sp), li ↑e ↑w ^ n ∂sg = (1 - (-1) ^ (n + 1)) / (↑n + 1) / 2
    --> a✝ : ∫ (w : ↑Sp), li ↑e ↑w ^ (n + 1) ∂sg = (1 - (-1) ^ (n + 1 + 1)) / (↑(n + 1) + 1) / 2
    --> this : (↑n + 1) * ((1 - (-1) ^ (n + 1)) / (↑n + 1) / 2 - ∫ (w : ↑Sp), li ↑e ↑w ^ (n + 2) ∂sg) = …
    --> ⊢ ∫ (w : ↑Sp), li ↑e ↑w ^ (n + 2) ∂sg = (1 - (-1) ^ (n + 2 + 1)) / (↑(n + 2) + 1) / 2
    push_cast; field_simp at this ⊢; /-> this : 1 - (-1) ^ (n + 1) - (↑n + 1) * 2 * ∫ (w : ↑Sp), li ↑e ↑w ^ (n + 2) ∂sg = 2 ^ 2 * ∫ (w : ↑Sp), li ↑e ↑w ^ (n + 2) ∂sg  ⊢ (2 * ∫ (w : ↑Sp), li ↑e ↑w ^ (n + 2) ∂sg) * (↑n + 2 + 1) = 1 - (-1) ^ (n + 2 + 1) -/ linear_combination -this
lemma arch0 (e : Sp) {f : ℝ → ℝ} (h : Continuous f) : ∫ w, f (li e w.1) ∂sg = (∫ t in (-1:ℝ)..1, f t)/2 := by
  have P (p : Polynomial ℝ) : ∫ w, p.eval (li e w.1) ∂sg = (∫ t in (-1:ℝ)..1, p.eval t)/2 := by
    induction p using Polynomial.induction_on' with
    --> q : Polynomial ℝ
    --> a : ∫ (w : ↑Sp), Polynomial.eval (li ↑e ↑w) p ∂sg = (∫ (t : ℝ) in -1..1, Polynomial.eval t p) / 2
    --> b : ∫ (w : ↑Sp), Polynomial.eval (li ↑e ↑w) q ∂sg = (∫ (t : ℝ) in -1..1, Polynomial.eval t q) / 2
    --> ⊢ ∫ (w : ↑Sp), Polynomial.eval (li ↑e ↑w) (p + q) ∂sg = (∫ (t : ℝ) in -1..1, Polynomial.eval t (p + q)) / 2
    | add p q a b => simp only [Polynomial.eval_add]; rw [sadd (by fun_prop) (by fun_prop),a,b,intervalIntegral.integral_add (p.continuous.intervalIntegrable _ _) (q.continuous.intervalIntegrable _ _)]; /-> ⊢ (∫ (t : ℝ) in -1..1, Polynomial.eval t p) / 2 + (∫ (t : ℝ) in -1..1, Polynomial.eval t q) / 2 = ((∫ (x : ℝ) in -1..1, Polynomial.eval x p) + ∫ (x : ℝ) in -1..1, Polynomial.eval x q) / 2 -/ ring
    --> n : ℕ;  a : ℝ
    --> ⊢ ∫ (w : ↑Sp), Polynomial.eval (li ↑e ↑w) ((Polynomial.monomial n) a) ∂sg = (∫ (t : ℝ) in -1..1, Polynomial.eval t ((Polynomial.monomial n) a)) / 2
    | monomial n a => simp only [Polynomial.eval_monomial,integral_const_mul,intervalIntegral.integral_const_mul,mom]; /-> ⊢ a * ((∫ (t : ℝ) in -1..1, t ^ n) / 2) = (a * ∫ (x : ℝ) in -1..1, x ^ n) / 2 -/ ring
  apply eq_of_forall_dist_le; intro ε he
  --> ε : ℝ;  he : ε > 0  ⊢ dist (∫ (w : ↑Sp), f (li ↑e ↑w) ∂sg) ((∫ (t : ℝ) in -1..1, f t) / 2) ≤ ε
  obtain ⟨p,hp⟩ := exists_polynomial_near_of_continuousOn (-1) 1 f h.continuousOn (ε/2) (by positivity)
  --> p : Polynomial ℝ;  hp : ∀ x ∈ Icc (-1) 1, |Polynomial.eval x p - f x| < ε / 2
  have a := norm_integral_le_of_norm_le_const (μ:=sg) (f:=fun w => p.eval (li e w.1)-f (li e w.1)) (.of_forall fun w => (hp _ (abs_le.1 (by simpa [li] using abs_real_inner_le_norm e.1 w.1))).le)
  --> a : ‖∫ (x : ↑Sp), Polynomial.eval (li ↑e ↑x) p - f (li ↑e ↑x) ∂sg‖ ≤ ε / 2 * sg.real univ
  have b := intervalIntegral.norm_integral_le_of_norm_le_const (a:=-1) (b:=1) (f:=fun t => p.eval t-f t) (fun t ht => (hp t (by rw [uIoc_of_le (by norm_num)] at ht; exact Ioc_subset_Icc_self ht)).le)
  --> b : ‖∫ (x : ℝ) in -1..1, Polynomial.eval x p - f x‖ ≤ ε / 2 * |1 - -1|
  rw [ssub (by fun_prop) (by fun_prop),P] at a
  --> a : ‖(∫ (t : ℝ) in -1..1, Polynomial.eval t p) / 2 - ∫ (w : ↑Sp), f (li ↑e ↑w) ∂sg‖ ≤ ε / 2 * sg.real univ
  rw [intervalIntegral.integral_sub (p.continuous.intervalIntegrable _ _) (h.intervalIntegrable _ _)] at b
  --> b : ‖(∫ (x : ℝ) in -1..1, Polynomial.eval x p) - ∫ (x : ℝ) in -1..1, f x‖ ≤ ε / 2 * |1 - -1|
  norm_num [Real.dist_eq,abs_le] at a b ⊢
  --> a : ∫ (w : ↑Sp), f (li ↑e ↑w) ∂sg ≤ … + ε / 2 ∧ (∫ (t : ℝ) in -1..1, Polynomial.eval t p) / 2 ≤ ε / 2 + ∫ (w : ↑Sp), f (li ↑e ↑w) ∂sg
  --> b : ∫ (x : ℝ) in -1..1, f x ≤ … + ε ∧ ∫ (x : ℝ) in -1..1, Polynomial.eval x p ≤ ε + ∫ (x : ℝ) in -1..1, f x
  --> ⊢ (∫ (t : ℝ) in -1..1, f t) / 2 ≤ ∫ (w : ↑Sp), f (li ↑e ↑w) ∂sg + ε ∧ ∫ (w : ↑Sp), f (li ↑e ↑w) ∂sg ≤ ε + (∫ (t : ℝ) in -1..1, f t) / 2
  constructor <;> linarith [a.1,a.2,b.1,b.2]
lemma archm (e : Sp) : sg.map (fun w => li e w.1) = (2⁻¹:NNReal) • volume.restrict (Ioc (-1:ℝ) 1) := by
  apply ext_of_forall_integral_eq_of_IsFiniteMeasure; intro f
  --> f : BoundedContinuousFunction ℝ ℝ
  --> ⊢ ∫ (x : ℝ), f x ∂Measure.map (fun w => li ↑e ↑w) sg = ∫ (x : ℝ), f x ∂2⁻¹ • volume.restrict (Ioc (-1) 1)
  rw [integral_map (Continuous.aemeasurable (by fun_prop)) f.continuous.aestronglyMeasurable,arch0 e f.continuous,integral_smul_nnreal_measure,intervalIntegral.integral_of_le (by norm_num)]
  --> ⊢ (∫ (x : ℝ) in Ioc (-1) 1, f x ∂volume) / 2 = 2⁻¹ • ∫ (x : ℝ) in Ioc (-1) 1, f x ∂volume
  simp [NNReal.smul_def]; /-> ⊢ (∫ (x : ℝ) in Ioc (-1) 1, f x ∂volume) / 2 = 2⁻¹ * ∫ (x : ℝ) in Ioc (-1) 1, f x ∂volume -/ ring
lemma dec (x : Space) : ∃ e : Sp, x=‖x‖ • e.1 := by
  by_cases h : x=0
  · exact ⟨⟨ee 0,by simp [ee]⟩,by simp [h]⟩
  · exact ⟨⟨‖x‖⁻¹ • x,by simp [norm_smul,h]⟩,by simp [smul_smul,h]⟩
lemma dsq (e w : Sp) (d s : ℝ) : ‖d • e.1-s • w.1‖^2=d^2+s^2-2*d*s*li e w := by
  rw [nsq,lie]; simp; /-> ⊢ (d * (↑e).ofLp 0 - s * (↑w).ofLp 0) ^ 2 + (d * (↑e).ofLp 1 - s * (↑w).ofLp 1) ^ 2 + (d * (↑e).ofLp 2 - s * (↑w).ofLp 2) ^ 2 = d ^ 2 + s ^ 2 - 2 * d * s * ((↑e).ofLp 0 * (↑w).ofLp 0 + (↑e).ofLp 1 * (↑w).ofLp 1 + (↑e).ofLp 2 * (↑w).ofLp 2) -/ linear_combination d^2*ssq e+s^2*ssq w
lemma ane (x : Space) {s : ℝ} (h : 0<s) : ∀ᵐ w ∂sg, x-s • w.1 ≠ 0 := by
  obtain ⟨e,-⟩ := dec x
  --> e : ↑Sp
  have : ∀ᵐ t ∂sg.map (fun w => li e w.1), t ≠ li e x/s := by
    rw [archm]; /-> ⊢ ∀ᵐ (t : ℝ) ∂2⁻¹ • volume.restrict (Ioc (-1) 1), t ≠ li (↑e) x / s -/ exact Measure.ae_smul_measure (Measure.ae_ne _ _) _
  filter_upwards [ae_of_ae_map (Continuous.aemeasurable (by fun_prop)) this] with w a b
  --> w : ↑Sp;  a : li ↑e ↑w ≠ li (↑e) x / s;  b : x - s • ↑w = 0  ⊢ False
  apply a; rw [sub_eq_zero.1 b]; /-> ⊢ li ↑e ↑w = li (↑e) (s • ↑w) / s -/ simp [li,h.ne']
lemma shell (x : Space) {s : ℝ} (hd : 0<‖x‖) (hs : 0<s) (F : ℝ → ℝ) (hF : Measurable F) :
    ∫ w, F ‖x-s • w.1‖ ∂sg = (∫ t in |‖x‖-s|..‖x‖+s, t*F t)/(2*‖x‖*s) := by
  obtain ⟨e,he⟩ := dec x
  --> e : ↑Sp;  he : x = ‖x‖ • ↑e
  generalize ‖x‖=d at *; subst he
  --> d : ℝ;  hd : 0 < d
  --> ⊢ ∫ (w : ↑Sp), F ‖d • ↑e - s • ↑w‖ ∂sg = (∫ (t : ℝ) in |d - s|..d + s, t * F t) / (2 * d * s)
  let g := fun t => F √(d^2+s^2-2*d*s*t)
  have a := integral_map (μ:=sg) (φ:=fun w => li e w.1) (f:=g) (Continuous.aemeasurable (by fun_prop)) (Measurable.aestronglyMeasurable (by fun_prop))
  --> a : ∫ (y : ℝ), g y ∂Measure.map (fun w => li ↑e ↑w) sg = ∫ (x : ↑Sp), g (li ↑e ↑x) ∂sg
  conv_rhs at a => simp only [g,← dsq,Real.sqrt_sq (norm_nonneg _)]
  --> a : ∫ (y : ℝ), g y ∂Measure.map (fun w => li ↑e ↑w) sg = ∫ (x : ↑Sp), F ‖d • ↑e - s • ↑x‖ ∂sg
  rw [← a,archm,integral_smul_nnreal_measure,← intervalIntegral.integral_of_le (by norm_num)]
  --> ⊢ 2⁻¹ • ∫ (x : ℝ) in -1..1, g x = (∫ (t : ℝ) in |d - s|..d + s, t * F t) / (2 * d * s)
  have le : |d-s| ≤ d+s := abs_le.2 ⟨by linarith,by linarith⟩
  have b := intervalIntegral.integral_comp_mul_deriv_of_deriv_nonpos (a:=|d-s|) (b:=d+s) (f:=fun t => (d^2+s^2-t^2)/(2*d*s)) (f':=fun t => -(2*t)/(2*d*s)) (g:=g) (by fun_prop)
    (fun t _ => by simpa using ((hasDerivAt_pow 2 t).const_sub (d^2+s^2)).div_const (2*d*s))
    (fun t ht => by rw [min_eq_left le] at ht; /-> t : ℝ;  ht : t ∈ Ioo |d - s| (max |d - s| (d + s))  ⊢ -(2 * t) / (2 * d * s) ≤ 0 -/ exact div_nonpos_of_nonpos_of_nonneg (by linarith [ht.1,abs_nonneg (d-s)]) (by positivity))
  --> b : ∫ (x : ℝ) in |d - s|..d + s, (g ∘ fun t => (d ^ 2 + s ^ 2 - t ^ 2) / (2 * d * s)) x * (-(2 * x) / (2 * d * s)) = ∫ (u : ℝ) in (d ^ 2 + s ^ 2 - |d - s| ^ 2) / (2 * d * s)..(d ^ 2 + s ^ 2 - (d + s) ^ 2) / (2 * d * s), g u
  rw [show (d^2+s^2-|d-s|^2)/(2*d*s)=1 by rw [sq_abs]; field_simp; ring,show (d^2+s^2-(d+s)^2)/(2*d*s) = -1 by field_simp; ring] at b
  --> b : … = ∫ (u : ℝ) in 1..-1, g u
  rw [intervalIntegral.integral_symm,← b,intervalIntegral.integral_congr (g:=fun t => (-1/(d*s))*(t*F t)),intervalIntegral.integral_const_mul]
  --> ⊢ 2⁻¹ • -(-1 / (d * s) * ∫ (x : ℝ) in |d - s|..d + s, x * F x) = …
  · simp [NNReal.smul_def]; /-> ⊢ -(2⁻¹ * …) = (∫ (x : ℝ) in |d - s|..d + s, x * F x) / (2 * d * s) -/ ring
  --> ⊢ EqOn (fun x => (g ∘ fun t => (d ^ 2 + s ^ 2 - t ^ 2) / (2 * d * s)) x * (-(2 * x) / (2 * d * s))) (fun t => -1 / (d * s) * (t * F t)) (uIcc |d - s| (d + s))
  intro t ht; rw [uIcc_of_le le] at ht
  --> t : ℝ;  ht : t ∈ Icc |d - s| (d + s)  ⊢ … t = (fun t => -1 / (d * s) * (t * F t)) t
  simp only [Function.comp,g]
  --> ⊢ F √(d ^ 2 + s ^ 2 - 2 * d * s * ((d ^ 2 + s ^ 2 - t ^ 2) / (2 * d * s))) * (-(2 * t) / (2 * d * s)) = -1 / (d * s) * (t * F t)
  rw [mul_div_cancel₀ _ (by positivity),sub_sub_cancel,Real.sqrt_sq ((abs_nonneg _).trans ht.1)]; /-> ⊢ F t * (-(2 * t) / (2 * d * s)) = -1 / (d * s) * (t * F t) -/ ring
lemma shell2 (x : Space) {s : ℝ} (hd : 0<‖x‖) (hs : 0<s) (F : ℝ → ℝ) (hF : Measurable F) :
    ∫ w, F ‖x-s • w.1‖/‖x-s • w.1‖ ∂sg = (∫ t in |‖x‖-s|..‖x‖+s, F t)/(2*‖x‖*s) := by
  rw [shell x hd hs (fun t => F t/t) (by fun_prop)]; congr 1
  --> ⊢ ∫ (t : ℝ) in |‖x‖ - s|..‖x‖ + s, t * (F t / t) = ∫ (t : ℝ) in |‖x‖ - s|..‖x‖ + s, F t
  apply intervalIntegral.integral_congr_ae
  --> ⊢ ∀ᵐ (x_1 : ℝ), x_1 ∈ uIoc |‖x‖ - s| (‖x‖ + s) → x_1 * (F x_1 / x_1) = F x_1
  filter_upwards [Measure.ae_ne volume (0:ℝ)] with t h _; /-> t : ℝ;  h : t ≠ 0;  a✝ : t ∈ uIoc |‖x‖ - s| (‖x‖ + s)  ⊢ t * (F t / t) = F t -/ field_simp
lemma newton (x : Space) {s : ℝ} (hs : 0<s) : HI sg (fun w => 1/‖x-s • w.1‖) (1/max ‖x‖ s) := by
  have : ∫ w, 1/‖x-s • w.1‖ ∂sg=1/max ‖x‖ s := by
    by_cases h : x=0
    --> h : x = 0
    · simp [h,norm_smul,hs.le,abs_of_pos hs]
    --> h : ¬x = 0
    have hd := norm_pos_iff.2 h
    --> hd : 0 < ‖x‖
    rw [shell2 x hd hs (fun _ => 1) (by fun_prop),integral_one]
    --> ⊢ (‖x‖ + s - |‖x‖ - s|) / (2 * ‖x‖ * s) = 1 / max ‖x‖ s
    rcases le_total ‖x‖ s with l|l
    --> l : ‖x‖ ≤ s
    · rw [max_eq_right l,abs_of_nonpos (by linarith)]; field_simp; /-> ⊢ ‖x‖ + s - -(‖x‖ - s) = ‖x‖ * 2 -/ ring
    --> l : s ≤ ‖x‖
    · rw [max_eq_left l,abs_of_nonneg (by linarith)]; field_simp; /-> ⊢ ‖x‖ + s - (‖x‖ - s) = s * 2 -/ ring
  exact ⟨.of_integral_ne_zero (by rw [this]; positivity),this⟩
end
noncomputable section
open MeasureTheory Set Filter Topology Metric
open scoped ENNReal
set_option maxHeartbeats 1000000
def lam (n : ℕ) : ℝ := n*(n+1)
/-- the graph of the spherical Laplacian -/
def Gr (p q : Sp → ℝ) : Prop := ∃ f : Space → ℝ, Sm f ∧ ∀ w : Sp, f w=p w ∧ La f w=q w
lemma Gr.add {p q a b} (h : Gr p q) (k : Gr a b) : Gr (p+a) (q+b) := by
  obtain ⟨f,s,h⟩ := h; obtain ⟨g,t,k⟩ := k
  --> f : Space → ℝ;  s : ContDiff ℝ (↑⊤) f;  h : ∀ (w : ↑Sp), f ↑w = p w ∧ La f ↑w = q w;  g : Space → ℝ
  --> t : ContDiff ℝ (↑⊤) g;  k : ∀ (w : ↑Sp), g ↑w = a w ∧ La g ↑w = b w
  exact ⟨_,s.add t,fun w => by simp [Ladd s t,h w,k w]⟩
lemma Gr.smul {p q} (c : ℝ) (h : Gr p q) : Gr (c • p) (c • q) := by
  obtain ⟨f,s,h⟩ := h
  --> f : Space → ℝ;  s : ContDiff ℝ (↑⊤) f;  h : ∀ (w : ↑Sp), f ↑w = p w ∧ La f ↑w = q w
  exact ⟨fun x => c*f x,by fun_prop,fun w => by simp [Lsm c s,h w]⟩
lemma Gr0 : Gr 0 0 := ⟨fun _ => 0,by fun_prop,by simp [Lc]⟩
inductive Mo : ℕ → (Space → ℝ) → Prop
  | one : Mo 0 (fun _ => 1)
  | mul {n f} (e) : Mo n f → Mo (n+1) (fun x => li e x*f x)
lemma Mo.sm {n f} (h : Mo n f) : Sm f := by induction h <;> fun_prop
def PV (n : ℕ) := Submodule.span ℝ {p : Sp → ℝ | ∃ k<n, ∃ f, Mo k f ∧ p=fun w => f w.1}
def Ei (n : ℕ) : Submodule ℝ (Sp → ℝ) where
  carrier := {p | Gr p (lam n • p) ∧ (n<2 → p∈PV 2)}
  zero_mem' := by simpa using Gr0
  add_mem' a b := ⟨by simpa using Gr.add a.1 b.1,fun h => add_mem (a.2 h) (b.2 h)⟩
  smul_mem' c p h := ⟨by have := Gr.smul c h.1; rwa [smul_comm] at this,fun k => Submodule.smul_mem _ c (h.2 k)⟩
def EV : ℕ → Submodule ℝ (Sp → ℝ) | 0 => ⊥ | n+1 => EV n ⊔ Ei n
lemma solveL (m n : ℕ) (h : n ≤ m) : ∀ q∈EV n, ∃ p∈EV n, Gr p (lam m • p-q) := by
  induction n with
  --> h : 0 ≤ m  ⊢ ∀ q ∈ EV 0, ∃ p ∈ EV 0, Gr p (lam m • p - q)
  | zero => intro q hq; obtain rfl : q=0 := hq; /-> ⊢ ∃ p ∈ EV 0, Gr p (lam m • p - 0) -/ exact ⟨0,zero_mem _,by simpa using Gr0⟩
  | succ n ih =>
    --> ih : n ≤ m → ∀ q ∈ EV n, ∃ p ∈ EV n, Gr p (lam m • p - q);  h : n + 1 ≤ m
    --> ⊢ ∀ q ∈ EV (n + 1), ∃ p ∈ EV (n + 1), Gr p (lam m • p - q)
    intro q hq
    --> q : ↑Sp → ℝ;  hq : q ∈ EV (n + 1)
    obtain ⟨a,ha,b,hb,rfl⟩ := Submodule.mem_sup.1 hq
    --> a : ↑Sp → ℝ;  ha : a ∈ EV n;  b : ↑Sp → ℝ;  hb : b ∈ Ei n;  hq : a + b ∈ EV (n + 1)
    --> ⊢ ∃ p ∈ EV (n + 1), Gr p (lam m • p - (a + b))
    obtain ⟨p,hp,g⟩ := ih (by omega) a ha
    --> p : ↑Sp → ℝ;  hp : p ∈ EV n;  g : Gr p (lam m • p - a)
    have : 0<lam m-lam n := by
      have : (n:ℝ)< m := by exact_mod_cast h
      unfold lam; /-> ⊢ 0 < ↑m * (↑m + 1) - ↑n * (↑n + 1) -/ nlinarith [n.cast_nonneg (α:=ℝ)]
    have k := (Ei n).smul_mem (lam m-lam n)⁻¹ hb
    --> k : (lam m - lam n)⁻¹ • b ∈ Ei n
    refine ⟨_,Submodule.add_mem_sup hp k,?_⟩
    --> ⊢ Gr (p + (lam m - lam n)⁻¹ • b) (lam m • (p + (lam m - lam n)⁻¹ • b) - (a + b))
    convert g.add k.1 using 1; ext w; simp; field_simp; /-> w : ↑Sp  ⊢ lam m * (p w * (lam m - lam n) + b w) - (lam m - lam n) * (a w + b w) = (lam m - lam n) * (lam m * p w - a w) + lam n * b w -/ ring
lemma Mo.pv {n f} (h : Mo n f) : (fun w : Sp => f w.1)∈PV (n+1) := Submodule.subset_span ⟨n,by omega,f,h,rfl⟩
lemma PVm {n p} (e) (h : p∈PV n) : (fun w : Sp => li e w.1)*p∈PV (n+1) := by
  induction h using Submodule.span_induction with
  --> h : p ∈ {p | ∃ k < n, ∃ f, Mo k f ∧ p = fun w => f ↑w}
  | mem p h => obtain ⟨k,l,f,h,rfl⟩ := h; /-> k : ℕ;  l : k < n;  f : Space → ℝ;  h : Mo k f  ⊢ ((fun w => li e ↑w) * fun w => f ↑w) ∈ PV (n + 1) -/ exact Submodule.subset_span ⟨k+1,by omega,_,h.mul e,rfl⟩
  --> ⊢ (fun w => li e ↑w) * 0 ∈ PV (n + 1)
  | zero => simp
  --> hx✝ : x✝ ∈ Submodule.span ℝ {p | ∃ k < n, ∃ f, Mo k f ∧ p = fun w => f ↑w}
  --> hy✝ : y✝ ∈ Submodule.span ℝ {p | ∃ k < n, ∃ f, Mo k f ∧ p = fun w => f ↑w}
  --> a : (fun w => li e ↑w) * x✝ ∈ PV (n + 1);  b : (fun w => li e ↑w) * y✝ ∈ PV (n + 1)
  --> ⊢ (fun w => li e ↑w) * (x✝ + y✝) ∈ PV (n + 1)
  | add _ _ _ _ a b => rw [mul_add]; /-> ⊢ (fun w => li e ↑w) * x✝ + (fun w => li e ↑w) * y✝ ∈ PV (n + 1) -/ exact add_mem a b
  --> c : ℝ;  hx✝ : x✝ ∈ Submodule.span ℝ {p | ∃ k < n, ∃ f, Mo k f ∧ p = fun w => f ↑w}
  --> a : (fun w => li e ↑w) * x✝ ∈ PV (n + 1)  ⊢ (fun w => li e ↑w) * c • x✝ ∈ PV (n + 1)
  | smul c _ _ a => rw [mul_smul_comm]; /-> ⊢ c • ((fun w => li e ↑w) * x✝) ∈ PV (n + 1) -/ exact Submodule.smul_mem _ c a
lemma Mo.ga {n f} (h : Mo n f) (v) : (fun w : Sp => Ga (li v) f w+n*li v w*f w)∈PV n := by
  induction h with
  --> ⊢ (fun w => Ga (li v) (fun x => 1) ↑w + ↑0 * li v ↑w * (fun x => 1) ↑w) ∈ PV 0
  | one => convert (PV 0).zero_mem using 1; ext; /-> x✝ : ↑Sp  ⊢ Ga (li v) (fun x => 1) ↑x✝ + ↑0 * li v ↑x✝ * (fun x => 1) ↑x✝ = 0 x✝ -/ simp [Ga,Dc]
  | mul e h ih =>
    --> e : Space;  h : Mo n✝ f✝;  ih : (fun w => Ga (li v) f✝ ↑w + ↑n✝ * li v ↑w * f✝ ↑w) ∈ PV n✝
    --> ⊢ (fun w => Ga (li v) (fun x => li e x * f✝ x) ↑w + ↑(n✝ + 1) * li v ↑w * (fun x => li e x * f✝ x) ↑w) ∈ PV (n✝ + 1)
    convert add_mem (PVm e ih) (Submodule.smul_mem _ (li v e) h.pv) using 1
    --> ⊢ … = ((fun w => li e ↑w) * fun w => Ga (li v) f✝ ↑w + ↑n✝ * li v ↑w * f✝ ↑w) + li v e • fun w => f✝ ↑w
    ext w; simp [Gmul _ (smli e) h.sm,Gli]; /-> w : ↑Sp  ⊢ li e ↑w * Ga (li v) f✝ ↑w + f✝ ↑w * (li v e - li v ↑w * li e ↑w) + (↑n✝ + 1) * li v ↑w * (li e ↑w * f✝ ↑w) = li e ↑w * (Ga (li v) f✝ ↑w + ↑n✝ * li v ↑w * f✝ ↑w) + li v e * f✝ ↑w -/ ring
lemma Mo.la {n f} (h : Mo n f) : (fun w : Sp => La f w-lam n*f w)∈PV n := by
  induction h with
  --> ⊢ (fun w => La (fun x => 1) ↑w - lam 0 * (fun x => 1) ↑w) ∈ PV 0
  | one => convert (PV 0).zero_mem using 1; ext; /-> x✝ : ↑Sp  ⊢ La (fun x => 1) ↑x✝ - lam 0 * (fun x => 1) ↑x✝ = 0 x✝ -/ simp [Lc,lam]
  | @mul n f e h ih =>
    --> e : Space;  ih : (fun w => La f ↑w - lam n * f ↑w) ∈ PV n
    --> ⊢ (fun w => La (fun x => li e x * f x) ↑w - lam (n + 1) * (fun x => li e x * f x) ↑w) ∈ PV (n + 1)
    have m : PV n ≤ PV (n+1) := Submodule.span_mono fun p ⟨k,l,r⟩ => ⟨k,by omega,r⟩
    convert sub_mem (PVm e ih) (Submodule.smul_mem _ (2:ℝ) (m (h.ga e))) using 1
    --> ⊢ … = ((fun w => li e ↑w) * fun w => La f ↑w - lam n * f ↑w) - 2 • fun w => Ga (li e) f ↑w + ↑n * li e ↑w * f ↑w
    ext w; simp [Lmul (smli e) h.sm,Lli,lam]; /-> w : ↑Sp  ⊢ li e ↑w * La f ↑w + f ↑w * (2 * li e ↑w) - 2 * Ga (li e) f ↑w - (↑n + 1) * (↑n + 1 + 1) * (li e ↑w * f ↑w) = li e ↑w * (La f ↑w - ↑n * (↑n + 1) * f ↑w) - 2 * (Ga (li e) f ↑w + ↑n * li e ↑w * f ↑w) -/ ring
lemma EVm : Monotone EV := monotone_nat_of_le_succ fun _ => le_sup_left
lemma PE (n) : PV n ≤ EV n := by
  induction n using Nat.strong_induction_on with | _ n ih =>
  --> ih : ∀ m < n, PV m ≤ EV m
  apply Submodule.span_le.2
  --> ⊢ {p | ∃ k < n, ∃ f, Mo k f ∧ p = fun w => f ↑w} ⊆ ↑(EV n)
  rintro _ ⟨k,l,f,h,rfl⟩
  --> k : ℕ;  l : k < n;  f : Space → ℝ;  h : Mo k f  ⊢ (fun w => f ↑w) ∈ ↑(EV n)
  obtain ⟨p,hp,g⟩ := solveL k k le_rfl _ (ih k l h.la)
  --> p : ↑Sp → ℝ;  hp : p ∈ EV k;  g : Gr p (lam k • p - fun w => La f ↑w - lam k * f ↑w)
  have : (p+fun w : Sp => f w.1)∈Ei k := by
    have e2 : EV 2 ≤ PV 2 := sup_le (sup_le bot_le fun _ h => h.2 (by decide)) fun _ h => h.2 (by decide)
    refine ⟨?_,fun k2 => add_mem (e2 (EVm k2.le hp)) (Submodule.subset_span ⟨k,k2,f,h,rfl⟩)⟩
    --> ⊢ Gr (p + fun w => f ↑w) (lam k • (p + fun w => f ↑w))
    convert g.add ⟨f,h.sm,fun w => ⟨rfl,rfl⟩⟩ using 1; ext w; simp; /-> w : ↑Sp  ⊢ lam k * (p w + f ↑w) = lam k * p w - (La f ↑w - lam k * f ↑w) + La f ↑w -/ ring
  apply EVm (show k+1 ≤ n from l)
  --> ⊢ (fun w => f ↑w) ∈ EV (k + 1)
  simpa [EV] using Submodule.add_mem_sup (neg_mem hp) this
lemma dens (g : C(Sp,ℝ)) {ε : ℝ} (h : 0<ε) : ∃ n, ∃ p∈EV n, ∀ w, |p w-g w|<ε := by
  let X (e : Space) : C(Sp,ℝ) := ⟨fun w => li e w.1,by fun_prop⟩
  obtain ⟨⟨p,hp⟩,k⟩ := ContinuousMap.exists_mem_subalgebra_near_continuous_of_separatesPoints (Algebra.adjoin ℝ (range X)) (by
    --> ⊢ (Algebra.adjoin ℝ (range X)).SeparatesPoints
    intro a b n
    --> a b : ↑Sp;  n : a ≠ b  ⊢ ∃ f ∈ (fun f => ⇑f) '' ↑(Algebra.adjoin ℝ (range X)), f a ≠ f b
    refine ⟨_,⟨X (a.1-b.1),Algebra.subset_adjoin ⟨_,rfl⟩,rfl⟩,fun e => n (Subtype.ext (sub_eq_zero.1 ((inner_self_eq_zero (𝕜:=ℝ)).1 ?_)))⟩
    --> e : (fun f => ⇑f) (X (↑a - ↑b)) a = (fun f => ⇑f) (X (↑a - ↑b)) b  ⊢ inner ℝ (↑a - ↑b) (↑a - ↑b) = 0
    rw [inner_sub_right]; exact sub_eq_zero.2 e) g g.continuous ε h
  --> p : C(↑Sp, ℝ);  hp : p ∈ Algebra.adjoin ℝ (range X);  k : ∀ (x : ↑Sp), ‖↑⟨p, hp⟩ x - g x‖ < ε
  suffices ∃ n, ⇑p∈EV n from this.imp fun n h => ⟨p,h,k⟩
  clear k
  rw [← Subalgebra.mem_toSubmodule,Algebra.adjoin_eq_span] at hp
  --> hp : p ∈ Submodule.span ℝ ↑(Submonoid.closure (range X))
  induction hp using Submodule.span_induction with
  | mem p h =>
    --> h : p ∈ ↑(Submonoid.closure (range X))
    have : ∃ n f, Mo n f ∧ ⇑p=fun w => f w.1 := by
      induction h using Submonoid.closure_induction_left with
      --> h : 0 < ε  ⊢ ∃ n f, Mo n f ∧ ⇑1 = fun w => f ↑w
      | one => exact ⟨_,_,.one,rfl⟩
      --> h : 0 < ε;  x : C(↑Sp, ℝ);  hx : x ∈ range X;  y : C(↑Sp, ℝ);  hy✝ : y ∈ Submonoid.closure (range X)
      --> ih : ∃ n f, Mo n f ∧ ⇑y = fun w => f ↑w  ⊢ ∃ n f, Mo n f ∧ ⇑(x * y) = fun w => f ↑w
      | mul_left x hx y _ ih => obtain ⟨e,rfl⟩ := hx; obtain ⟨n,f,h,k⟩ := ih; /-> e : Space;  n : ℕ;  f : Space → ℝ;  h : Mo n f;  k : ⇑y = fun w => f ↑w  ⊢ ∃ n f, Mo n f ∧ ⇑(X e * y) = fun w => f ↑w -/ exact ⟨_,_,h.mul e,by ext; /-> x✝ : ↑Sp  ⊢ (X e * y) x✝ = li e ↑x✝ * f ↑x✝ -/ simp [k,X]⟩
    obtain ⟨n,f,h,k⟩ := this; /-> n : ℕ;  f : Space → ℝ;  h : Mo n f;  k : ⇑p = fun w => f ↑w -/ exact ⟨_,k ▸ PE _ h.pv⟩
  --> ⊢ ∃ n, ⇑0 ∈ EV n
  | zero => exact ⟨0,zero_mem _⟩
  --> hx✝ : x✝ ∈ Submodule.span ℝ ↑(Submonoid.closure (range X))
  --> hy✝ : y✝ ∈ Submodule.span ℝ ↑(Submonoid.closure (range X));  a : ∃ n, ⇑x✝ ∈ EV n;  b : ∃ n, ⇑y✝ ∈ EV n
  --> ⊢ ∃ n, ⇑(x✝ + y✝) ∈ EV n
  | add _ _ _ _ a b => obtain ⟨n,a⟩ := a; obtain ⟨m,b⟩ := b; /-> n : ℕ;  a : ⇑x✝ ∈ EV n;  m : ℕ;  b : ⇑y✝ ∈ EV m -/ exact ⟨n+m,add_mem (EVm (by omega) a) (EVm (by omega) b)⟩
  --> c : ℝ;  hx✝ : x✝ ∈ Submodule.span ℝ ↑(Submonoid.closure (range X));  a : ∃ n, ⇑x✝ ∈ EV n
  --> ⊢ ∃ n, ⇑(c • x✝) ∈ EV n
  | smul c _ _ a => exact a.imp fun n a => Submodule.smul_mem _ c a
def QQ (g) := ip g (La g)
lemma hQ {g} (h : Sm g) : HI sg (fun w => Ga g g w.1) (QQ g) := by
  rw [QQ,green h h]; /-> ⊢ HI sg (fun w => Ga g g ↑w) (∑ k, ip (DD k g) (DD k g)) -/ exact HI.all fun k => hip (smD k h) (smD k h)
lemma ipE {f c} (h : ∀ w : Sp, La f w=c*f w) (g) : ip g (La f)=c*ip g f := by
  simp only [ip,h,← integral_const_mul,mul_left_comm]
lemma ipA {f g p} (c : ℝ) (h : Sm f) (k : Sm g) (l : Sm p) : ip (fun x => f x+c*g x) p=ip f p+c*ip g p :=
  (((hip h l).add ((hip k l).mul c)).cg (fun x => by ring) rfl).2
lemma ipS {f g} (c : ℝ) (h : Sm f) (k : Sm g) : ip (fun x => f x+c*g x) (fun x => f x+c*g x)=ip f f+2*c*ip f g+c^2*ip g g :=
  ((((hip h h).add ((hip h k).mul _)).add ((hip k k).mul _)).cg (fun x => by ring) rfl).2
lemma QS {f g l} (c : ℝ) (h : Sm f) (k : Sm g) (e : ∀ w : Sp, La g w=l*g w) : QQ (fun x => f x+c*g x)=QQ f+l*(2*c*ip f g+c^2*ip g g) := by
  have s : Sm (fun x => f x+c*g x) := by fun_prop
  rw [QQ,ipA c h k (smL s),Lsym h s,Lsym k s,ipA c h k (smL h),ipA c h k (smL k),Lsym k h,ipE e,ipE e,QQ]; /-> ⊢ ip f (La f) + c * (l * ip f g) + c * (l * ip f g + c * (l * ip g g)) = ip f (La f) + … -/ ring
def Eg (n : ℕ) (f : Space → ℝ) : Prop := Sm f ∧ ∀ w : Sp, La f w=lam n*f w
lemma Eg.orth {n m f g} (h : Eg n f) (k : Eg m g) (l : n< m) : ip f g=0 := by
  have := Lsym h.1 k.1
  --> this : ip f (La g) = ip g (La f)
  rw [ipE h.2,ipE k.2,ipc g] at this
  --> this : lam m * ip f g = lam n * ip f g
  by_contra z
  --> z : ¬ip f g = 0  ⊢ False
  have e := mul_right_cancel₀ z this
  --> e : lam m = lam n
  have : (n:ℝ)< m := by exact_mod_cast l
  unfold lam at e; /-> e : ↑m * (↑m + 1) = ↑n * (↑n + 1) -/ nlinarith [n.cast_nonneg (α:=ℝ)]
lemma EiE {n p} (h : p∈Ei n) : ∃ f, Eg n f ∧ p=fun w => f w.1 := by
  obtain ⟨f,s,h⟩ := h.1
  --> f : Space → ℝ;  s : ContDiff ℝ (↑⊤) f;  h : ∀ (w : ↑Sp), f ↑w = p w ∧ La f ↑w = (lam n • p) w
  exact ⟨f,⟨s,fun w => by simp [h w]⟩,by ext w; /-> w : ↑Sp  ⊢ p w = f ↑w -/ simp [h w]⟩
lemma gap0 {g} (s : Sm g) (h0 : ip g (fun _ => 1)=0) (h1 : ∀ e, ip g (li e)=0) : 6*ip g g ≤ QQ g := by
  have low (p) (h : p∈PV 2) : HI sg (fun w => g w.1*p w) 0 := by
    induction h using Submodule.span_induction with
    | mem p h =>
      --> h : p ∈ {p | ∃ k < 2, ∃ f, Mo k f ∧ p = fun w => f ↑w}
      obtain ⟨k,l,f,h,rfl⟩ := h
      --> k : ℕ;  l : k < 2;  f : Space → ℝ;  h : Mo k f  ⊢ HI sg (fun w => g ↑w * (fun w => f ↑w) w) 0
      refine (hip s h.sm).cg (fun _ => rfl) ?_
      --> ⊢ ip g f = 0
      cases h with
      --> l : 0 < 2  ⊢ (ip g fun x => 1) = 0
      | one => exact h0
      --> e : Space;  h : Mo n✝ f✝;  l : n✝ + 1 < 2  ⊢ (ip g fun x => li e x * f✝ x) = 0
      | mul e h => cases h with
        --> l : 0 + 1 < 2  ⊢ (ip g fun x => li e x * (fun x => 1) x) = 0
        | one => simpa using h1 e
        --> l : n✝ + 1 + 1 < 2  ⊢ (ip g fun x => li e x * (fun x => li e✝ x * f✝ x) x) = 0
        | mul => omega
    --> ⊢ HI sg (fun w => g ↑w * 0 w) 0
    | zero => simp [HI]
    --> hx✝ : x✝ ∈ Submodule.span ℝ {p | ∃ k < 2, ∃ f, Mo k f ∧ p = fun w => f ↑w}
    --> hy✝ : y✝ ∈ Submodule.span ℝ {p | ∃ k < 2, ∃ f, Mo k f ∧ p = fun w => f ↑w}
    --> a : HI sg (fun w => g ↑w * x✝ w) 0;  b : HI sg (fun w => g ↑w * y✝ w) 0
    --> ⊢ HI sg (fun w => g ↑w * (x✝ + y✝) w) 0
    | add _ _ _ _ a b => exact (a.add b).cg (by simp [mul_add]) (by simp)
    --> c : ℝ;  hx✝ : x✝ ∈ Submodule.span ℝ {p | ∃ k < 2, ∃ f, Mo k f ∧ p = fun w => f ↑w}
    --> a : HI sg (fun w => g ↑w * x✝ w) 0  ⊢ HI sg (fun w => g ↑w * (c • x✝) w) 0
    | smul c _ _ a => exact (a.mul c).cg (by simp [mul_left_comm]) (by simp)
  have K (n) : ∀ p∈EV n, ∃ a b : Space → ℝ, Sm a ∧ Sm b ∧ (∀ w : Sp, a w=g w-p w) ∧ (∀ m f, n ≤ m → Eg m f → ip a f=ip g f ∧ ip b f=ip g f) ∧ QQ b+6*ip g g ≤ QQ g+6*ip a a := by
    induction n with
    --> ⊢ ∀ p ∈ EV 0, ∃ a b, ContDiff ℝ (↑⊤) a ∧ ContDiff ℝ (↑⊤) b ∧ (∀ (w : ↑Sp), a ↑w = g ↑w - p w) ∧ (∀ (m : ℕ) (f : Space → ℝ), 0 ≤ m → …) ∧ …
    | zero => intro p h; obtain rfl : p=0 := h; /-> ⊢ ∃ a b, ContDiff ℝ (↑⊤) a ∧ ContDiff ℝ (↑⊤) b ∧ (∀ (w : ↑Sp), a ↑w = g ↑w - 0 w) ∧ … -/ exact ⟨g,g,s,s,by simp,by simp,le_rfl⟩
    | succ n ih =>
      --> ih : ∀ p ∈ EV n, ∃ a b, ContDiff ℝ (↑⊤) a ∧ ContDiff ℝ (↑⊤) b ∧ (∀ (w : ↑Sp), a ↑w = g ↑w - p w) ∧ (∀ (m : ℕ) (f : Space → ℝ), n ≤ m → Eg m f → ip a f = ip g f ∧ ip b f = ip g f) ∧ QQ b + 6 * ip g g ≤ QQ g + 6 * ip a a
      --> ⊢ ∀ p ∈ EV (n + 1), ∃ a b, ContDiff ℝ (↑⊤) a ∧ ContDiff ℝ (↑⊤) b ∧ (∀ (w : ↑Sp), a ↑w = g ↑w - p w) ∧ (∀ (m : ℕ) (f : Space → ℝ), n + 1 ≤ m → …) ∧ …
      intro p h
      --> p : ↑Sp → ℝ;  h : p ∈ EV (n + 1)
      obtain ⟨p,hp,q,hq,rfl⟩ := Submodule.mem_sup.1 h
      --> hp : p ∈ EV n;  q : ↑Sp → ℝ;  hq : q ∈ Ei n;  h : p + q ∈ EV (n + 1)
      --> ⊢ ∃ a b, ContDiff ℝ (↑⊤) a ∧ ContDiff ℝ (↑⊤) b ∧ (∀ (w : ↑Sp), a ↑w = g ↑w - (p + q) w) ∧ …
      obtain ⟨a,b,sa,sb,e,o,l⟩ := ih p hp
      --> a b : Space → ℝ;  sa : ContDiff ℝ (↑⊤) a;  sb : ContDiff ℝ (↑⊤) b;  e : ∀ (w : ↑Sp), a ↑w = g ↑w - p w
      --> o : ∀ (m : ℕ) (f : Space → ℝ), n ≤ m → Eg m f → ip a f = ip g f ∧ ip b f = ip g f
      --> l : QQ b + 6 * ip g g ≤ QQ g + 6 * ip a a
      obtain ⟨f,hf,rfl⟩ := EiE hq
      --> f : Space → ℝ;  hf : Eg n f;  hq : (fun w => f ↑w) ∈ Ei n;  h : (p + fun w => f ↑w) ∈ EV (n + 1)
      --> ⊢ ∃ a b, ContDiff ℝ (↑⊤) a ∧ ContDiff ℝ (↑⊤) b ∧ (∀ (w : ↑Sp), a ↑w = g ↑w - (p + fun w => f ↑w) w) ∧ …
      have sf := hf.1
      --> sf : ContDiff ℝ (↑⊤) f
      obtain ⟨c,hc⟩ : ∃ c, lam n*(2*c*ip g f+c^2*ip f f) ≤ 6*(ip f f-2*ip g f) := by
        have P := (hip sf sf).pos fun _ => mul_self_nonneg _
        --> P : 0 ≤ ip f f
        by_cases n2 : n<2
        --> n2 : n < 2
        · have : ip g f=0 := (low _ (hq.2 n2)).2
          exact ⟨0,by simp [this,P]⟩
        --> n2 : ¬n < 2
        have : (2:ℝ) ≤ n := by exact_mod_cast not_lt.1 n2
        have : 6 ≤ lam n := by unfold lam; /-> ⊢ 6 ≤ ↑n * (↑n + 1) -/ nlinarith
        use -6/lam n; field_simp; /-> ⊢ -(lam n * 2 * ip g f) + 6 * ip f f ≤ lam n * (ip f f - 2 * ip g f) -/ nlinarith
      refine ⟨fun x => a x+(-1)*f x,fun x => b x+c*f x,by fun_prop,by fun_prop,fun w => by simp [e]; ring,fun m u hm hu => ?_,?_⟩
      --> m : ℕ;  u : Space → ℝ;  hm : n + 1 ≤ m;  hu : Eg m u
      --> ⊢ ip (fun x => a x + -1 * f x) u = ip g u ∧ ip (fun x => b x + c * f x) u = ip g u
      · rw [ipA _ sa sf hu.1,ipA _ sb sf hu.1,hf.orth hu hm]; /-> ⊢ ip a u + -1 * 0 = ip g u ∧ ip b u + c * 0 = ip g u -/ simpa using o m u (by omega) hu
      --> ⊢ (QQ fun x => b x + c * f x) + 6 * ip g g ≤ QQ g + 6 * ip (fun x => a x + -1 * f x) fun x => a x + -1 * f x
      · rw [QS c sb sf hf.2,ipS _ sa sf,(o n f le_rfl hf).1,(o n f le_rfl hf).2]; /-> ⊢ QQ b + lam n * (2 * c * ip g f + c ^ 2 * ip f f) + 6 * ip g g ≤ QQ g + 6 * (ip a a + 2 * -1 * ip g f + (-1) ^ 2 * ip f f) -/ linarith
  apply le_of_forall_pos_le_add; intro ε he
  --> ε : ℝ;  he : 0 < ε  ⊢ 6 * ip g g ≤ QQ g + ε
  obtain ⟨n,p,hp,k⟩ := dens ⟨fun w => g w.1,s.continuous.comp continuous_subtype_val⟩ (ε:=√(ε/6)) (by positivity)
  --> n : ℕ;  p : ↑Sp → ℝ;  hp : p ∈ EV n
  --> k : ∀ (w : ↑Sp), |p w - { toFun := fun w => g ↑w, continuous_toFun := ⋯ } w| < √(ε / 6)
  obtain ⟨a,b,sa,sb,e,-,l⟩ := K n p hp
  --> a b : Space → ℝ;  sa : ContDiff ℝ (↑⊤) a;  sb : ContDiff ℝ (↑⊤) b;  e : ∀ (w : ↑Sp), a ↑w = g ↑w - p w
  --> l : QQ b + 6 * ip g g ≤ QQ g + 6 * ip a a
  have := (hQ sb).pos fun _ => Finset.sum_nonneg fun _ _ => mul_self_nonneg _
  --> this : 0 ≤ QQ b
  have z := (hip sa sa).le (hi (integrable_const (ε/6))) fun w => by
    --> w : ↑Sp  ⊢ a ↑w * a ↑w ≤ ε / 6
    have := (Real.lt_sqrt (abs_nonneg _)).1 (k w)
    --> this : |p w - { toFun := fun w => g ↑w, continuous_toFun := ⋯ } w| ^ 2 < ε / 6
    simp at this; rw [e]; /-> this : (p w - g ↑w) ^ 2 < ε / 6  ⊢ (g ↑w - p w) * (g ↑w - p w) ≤ ε / 6 -/ linarith
  --> z : ip a a ≤ ∫ (x : ↑Sp), ε / 6 ∂sg
  simp at z; /-> z : ip a a ≤ ε / 6 -/ linarith
def YY : Fin 4 → Space → ℝ := Fin.cons (fun _ => 1) fun k => li (√3 • ee k)
lemma Y0 : YY 0=fun _ => 1 := rfl
lemma Ys (k : Fin 3) : YY k.succ=li (√3 • ee k) := rfl
lemma Ye (k : Fin 3) (x) : YY k.succ x=√3*x k := by rw [Ys]; /-> ⊢ li (√3 • ee k) x = √3 * x.ofLp k -/ fin_cases k <;> simp [lie,ee]
def ll (m : Fin 4) : ℕ := if m=0 then 0 else 1
lemma YE (m) : Eg (ll m) (YY m) := by
  cases m using Fin.cases with
  --> ⊢ Eg (ll 0) (YY 0)
  | zero => exact ⟨contDiff_const (c:=1),by simp [Y0,Lc,ll,lam]⟩
  --> k : Fin 3  ⊢ Eg (ll k.succ) (YY k.succ)
  | succ k => rw [Ys]; /-> ⊢ Eg (ll k.succ) (li (√3 • ee k)) -/ exact ⟨smli _,by norm_num [Lli,ll,lam]⟩
@[fun_prop] lemma Yc (m) : Continuous (YY m) := (YE m).1.continuous
lemma Yo (a b) : ip (YY a) (YY b)=if a=b then 1 else 0 := by
  cases a using Fin.cases <;> cases b using Fin.cases <;> simp [ip,Y0,Ys,m1,m2,(Fin.succ_ne_zero _).symm]
  --> i✝¹ i✝ : Fin 3  ⊢ li (√3 • ee i✝¹) (√3 • ee i✝) / 3 = if i✝¹ = i✝ then 1 else 0
  rename_i a b; /-> a b : Fin 3  ⊢ li (√3 • ee a) (√3 • ee b) / 3 = if a = b then 1 else 0 -/ fin_cases a <;> fin_cases b <;> simp [lie,ee]
def rem (s : Finset (Fin 4)) (g : Space → ℝ) (x) := g x-∑ m∈s, ip g (YY m)*YY m x
lemma gap {g} (s : Sm g) : 6*ip g g+∑ m, (lam (ll m)-6)*ip g (YY m)^2 ≤ QQ g := by
  have S (t) : Sm (rem t g) := s.sub (ContDiff.sum fun m _ => contDiff_const.mul (YE m).1)
  have O (t m) : ip (rem t g) (YY m)=if m∈t then 0 else ip g (YY m) :=
    (((hip s (YE m).1).sub (HI.sum t fun k _ => (hip (YE k).1 (YE m).1).mul (ip g (YY k)))).cg (fun x => by simp [rem,sub_mul,Finset.sum_mul,mul_assoc]) (by split_ifs with h <;> simp [Yo,h])).2
  have K (t) : QQ (rem t g)-6*ip (rem t g) (rem t g)=QQ g-6*ip g g-∑ m∈t, (lam (ll m)-6)*ip g (YY m)^2 := by
    induction t using Finset.induction_on with
    --> ⊢ QQ (rem ∅ g) - 6 * ip (rem ∅ g) (rem ∅ g) = QQ g - 6 * ip g g - ∑ m ∈ ∅, (lam (ll m) - 6) * ip g (YY m) ^ 2
    | empty => unfold rem; /-> ⊢ ((QQ fun x => g x - ∑ m ∈ ∅, ip g (YY m) * YY m x) - 6 * ip (fun x => g x - ∑ m ∈ ∅, ip g (YY m) * YY m x) fun x => g x - ∑ m ∈ ∅, ip g (YY m) * YY m x) = … -/ simp
    | insert m t h ih =>
      --> m : Fin 4;  h : m ∉ t
      --> ih : QQ (rem t g) - 6 * ip (rem t g) (rem t g) = QQ g - 6 * ip g g - ∑ m ∈ t, (lam (ll m) - 6) * ip g (YY m) ^ 2
      --> ⊢ QQ (rem (insert m t) g) - 6 * ip (rem (insert m t) g) (rem (insert m t) g) = QQ g - 6 * ip g g - ∑ m ∈ insert m t, (lam (ll m) - 6) * ip g (YY m) ^ 2
      have : rem (insert m t) g=fun x => rem t g x+(-ip g (YY m))*YY m x := by ext; simp [rem,h]; /-> x✝ : Space  ⊢ g x✝ - (ip g (YY m) * YY m x✝ + ∑ m ∈ t, ip g (YY m) * YY m x✝) = g x✝ - ∑ m ∈ t, ip g (YY m) * YY m x✝ + -(ip g (YY m) * YY m x✝) -/ ring
      rw [this,QS _ (S t) (YE m).1 (YE m).2,ipS _ (S t) (YE m).1,O,Yo,if_neg h,if_pos rfl,Finset.sum_insert h]; /-> ⊢ QQ (rem t g) + lam (ll m) * (2 * -ip g (YY m) * ip g (YY m) + (-ip g (YY m)) ^ 2 * 1) - 6 * (ip (rem t g) (rem t g) + 2 * -ip g (YY m) * ip g (YY m) + (-ip g (YY m)) ^ 2 * 1) = QQ g - 6 * ip g g - ((lam (ll m) - 6) * ip g (YY m) ^ 2 + ∑ x ∈ t, (lam (ll x) - 6) * ip g (YY x) ^ 2) -/ linarith
  have := gap0 (S .univ) (by simpa [Y0] using O .univ 0) fun e =>
    ((HI.all fun k : Fin 3 => (hip (S .univ) (YE k.succ).1).mul (e k/√3)).cg (fun w => by simp only [Ye]; simp only [Fin.sum_univ_three,lie]; field_simp) (by simp [O])).2
  --> this : 6 * ip (rem Finset.univ g) (rem Finset.univ g) ≤ QQ (rem Finset.univ g)
  linarith [K .univ]
end
noncomputable section
open MeasureTheory Set Filter Topology Metric
open scoped ENNReal
set_option maxRecDepth 10000
set_option maxHeartbeats 1000000
open Numerics
structure LF : Prop where
  b : ∀ k<80, 0<bw k ∧ 0<bs k ∧ bs k<2.6000001
  w : ∀ j<32, 0<ew j
  a : ∀ i<140000, ∀ j<32, 0<ea (i/100) j ∧ ea (i/100) j+rr (i+1)<4.4999999
  mu : mud<0 ∧ se 1399/2+mud<0
  r : ∀ i<140000, rr i<rr (i+1) ∧ 0<se (i/100)
  st : ∀ l<3, -1/8<uu 0+cen l ∧ pp l 1 0 0< -rr 1/4
  en : ∀ l<3, psd 4 fun a b => pp l 140000 a b+((if a=b ∧ 0<a then 1 else 0 : ℕ):ℝ)
  m : ∀ l<3, ∀ i<139999, psd 5 (mm l (i+1) (i+1) (i+1) (i+1+140001) 2) ∧ psd 5 (mm l (i+1) (i+1+140001) (i+1) (i+1+1) 1) ∧ psd 5 (mm l (i+1) (i+1+1) (i+1+140001) (i+1+1) 2)
lemma r0 : rr 0=0 := by simp [rr]
lemma rN : rr 140000=3.55 := by simp [rr]
lemma rmono (H : LF) {i j} (h : i ≤ j) (k : j ≤ 140000) : rr i ≤ rr j := …  -- left out, as it's much like another proof
lemma rpos (H : LF) {i} (k : i ≤ 140000) : 0 ≤ rr i := r0 ▸ rmono H (Nat.zero_le _) k
lemma ixe (r : ℝ) : ∃ i, r ≤ rr (i+1) ∨ i=139999 := ⟨_,.inr rfl⟩
def ix (r : ℝ) := Nat.find (ixe r)
lemma ixl (r) : ix r<140000 := Nat.lt_succ_of_le (Nat.find_min' _ (.inr rfl))
@[fun_prop] lemma ixm : Measurable ix := measurable_find _ fun _ => measurableSet_Iic.union (MeasurableSet.const _)
lemma ixq (H : LF) {i r} (h : i<140000) (a : rr i<r) (b : r ≤ rr (i+1) ∨ i=139999) : ix r=i :=
  (Nat.find_eq_iff _).2 ⟨b,fun n k => not_or.2 ⟨((rmono H k h.le).trans_lt a).not_ge,by omega⟩⟩
lemma ixs {r : ℝ} (a : 0<r) (b : r ≤ 3.55) : rr (ix r)<r ∧ r ≤ rr (ix r+1) := by
  constructor
  --> ⊢ rr (ix r) < r
  · cases h : ix r with
    --> h : ix r = 0  ⊢ rr 0 < r
    | zero => rwa [r0]
    --> n : ℕ;  h : ix r = n + 1  ⊢ rr (n + 1) < r
    | succ n => exact not_le.1 (not_or.1 (Nat.find_min (ixe r) (show n < ix r by omega))).1
  --> ⊢ r ≤ rr (ix r + 1)
  · rcases Nat.find_spec (ixe r) with h|h
    --> h : r ≤ rr (Nat.find ⋯ + 1)
    · exact h
    --> h : Nat.find ⋯ = 139999
    · rw [ix,h]; /-> ⊢ r ≤ rr (139999 + 1) -/ exact b.trans rN.ge
attribute [irreducible] ix
lemma ixb (c : ℕ → ℝ) : ∃ C, ∀ r, ‖c (ix r)‖ ≤ C := by
  obtain ⟨C,h⟩ := ((finite_Iio 140000).image fun i => ‖c i‖).bddAbove
  --> C : ℝ;  h : C ∈ upperBounds ((fun i => ‖c i‖) '' Iio 140000)
  exact ⟨C,fun r => h ⟨_,ixl r,rfl⟩⟩
lemma ixi (c : ℕ → ℝ) {u : ℝ → ℝ} (h : Continuous u) (a b) : IntervalIntegrable (fun r => c (ix r)*u r) volume a b := by
  obtain ⟨C,k⟩ := ixb c
  --> C : ℝ;  k : ∀ (r : ℝ), ‖c (ix r)‖ ≤ C
  exact intervalIntegrable_iff.2 ((h.intervalIntegrable a b).def'.bdd_mul (Measurable.aestronglyMeasurable (by fun_prop)) (.of_forall k))
lemma ixc (H : LF) {i} (h : i<140000) (f : ℕ → ℝ → ℝ) (k : ∀ a b, IntervalIntegrable (fun r => f (ix r) r) volume a b) :
    ∫ r in 0..rr (i+1), f (ix r) r = (∫ r in 0..rr i, f (ix r) r)+∫ r in rr i..rr (i+1), f i r := by
  rw [← intervalIntegral.integral_add_adjacent_intervals (k 0 (rr i)) (k _ _)]; congr 1
  --> ⊢ ∫ (x : ℝ) in rr i..rr (i + 1), f (ix x) x = ∫ (r : ℝ) in rr i..rr (i + 1), f i r
  refine intervalIntegral.integral_congr_ae (.of_forall fun r hr => ?_)
  --> r : ℝ;  hr : r ∈ uIoc (rr i) (rr (i + 1))  ⊢ f (ix r) r = f i r
  rw [uIoc_of_le (H.r i h).1.le] at hr; /-> hr : r ∈ Ioc (rr i) (rr (i + 1)) -/ rw [ixq H h hr.1 (.inl hr.2)]
def zz (u : ℝ) (J : ℕ → ℝ) : ℕ → ℝ | 0 => u | k+1 => J k
def bf (l i : ℕ) (x y : ℕ → ℝ) := ∑ a∈Finset.range 4, ∑ b∈Finset.range 4, x a*pp l i a b*y b
lemma cell (H : LF) {l i} (hl : l<3) (h0 : 1 ≤ i) (h : i<140000) {u v : ℝ → ℝ} (cu : Continuous u) (cv : Continuous v) (d : ∀ r, HasDerivAt u (v r) r) (J : ℕ → ℝ) :
    let z := fun r => zz (u r) fun k => J k+∫ t in rr i..r, ff l k i*u t
    bf l (i+1) (z (rr (i+1))) (z (rr (i+1)))-bf l i (z (rr i)) (z (rr i)) ≤ ∫ r in rr i..rr (i+1), r^2/2*v r^2+(uu i+cen l)*u r^2 := by
  intro z
  --> z : ℝ → ℕ → ℝ
  --> ⊢ bf l (i + 1) (z (rr (i + 1))) (z (rr (i + 1))) - bf l i (z (rr i)) (z (rr i)) ≤ ∫ (r : ℝ) in rr i..rr (i + 1), r ^ 2 / 2 * v r ^ 2 + (uu i + cen l) * u r ^ 2
  let y := fun r => zz (v r) fun k => ff l k i*u r
  have dz (r a) : HasDerivAt (z · a) (y r a) r := by
    cases a with
    --> ⊢ HasDerivAt (fun x => z x 0) (y r 0) r
    | zero => exact d r
    --> k : ℕ  ⊢ HasDerivAt (fun x => z x (k + 1)) (y r (k + 1)) r
    | succ k => exact ((cu.const_mul (ff l k i)).integral_hasStrictDerivAt (rr i) r).hasDerivAt.const_add (J k)
  have db (j r) : HasDerivAt (fun r => bf l j (z r) (z r)) (bf l j (y r) (z r)+bf l j (z r) (y r)) r := by
    simp only [bf,← Finset.sum_add_distrib]
    --> ⊢ HasDerivAt (fun r => ∑ a ∈ Finset.range 4, ∑ b ∈ Finset.range 4, z r a * pp l j a b * z r b) (∑ x ∈ Finset.range 4, ∑ x_1 ∈ Finset.range 4, (y r x * pp l j x x_1 * z r x_1 + z r x * pp l j x x_1 * y r x_1)) r
    exact .fun_sum fun a _ => .fun_sum fun b _ => ((dz r a).mul_const _).mul (dz r b)
  have p := sub_pos.2 (H.r i h).1
  --> p : 0 < rr (i + 1) - rr i
  have Z := H.m l hl (i-1) (by omega)
  --> Z : psd 5 (mm l (i - 1 + 1) (i - 1 + 1) (i - 1 + 1) (i - 1 + 1 + 140001) 2) ∧ psd 5 (mm l (i - 1 + 1) (i - 1 + 1 + 140001) (i - 1 + 1) (i - 1 + 1 + 1) 1) ∧ psd 5 (mm l (i - 1 + 1) (i - 1 + 1 + 1) (i - 1 + 1 + 140001) (i - 1 + 1 + 1) 2)
  rw [Nat.sub_add_cancel h0] at Z
  --> Z : psd 5 (mm l i i i (i + 140001) 2) ∧ psd 5 (mm l i (i + 140001) i (i + 1) 1) ∧ psd 5 (mm l i (i + 1) (i + 140001) (i + 1) 2)
  generalize i+140001=m at Z
  --> m : ℕ;  Z : psd 5 (mm l i i i m 2) ∧ psd 5 (mm l i m i (i + 1) 1) ∧ psd 5 (mm l i (i + 1) m (i + 1) 2)
  have M (r) {j p q c} (he : psd 5 (mm l i j p q c)) : bf l j (y r) (z r)+bf l j (z r) (y r)+c*(bf l q (z r) (z r)-bf l p (z r) (z r))/(rr (i+1)-rr i) ≤ rr i^2/2*v r^2+(uu i+cen l)*u r^2 := by
    have := he (fun a => if a=4 then v r else z r a)
    --> this : 0 ≤ ∑ i_1 ∈ Finset.range 5, ∑ j_1 ∈ Finset.range 5, (if i_1 = 4 then v r else z r i_1) * mm l i j p q c i_1 j_1 * if j_1 = 4 then v r else z r j_1
    refine sub_nonneg.1 (this.trans_eq ?_)
    --> ⊢ (∑ i_1 ∈ Finset.range 5, ∑ j_1 ∈ Finset.range 5, (if i_1 = 4 then v r else z r i_1) * mm l i j p q c i_1 j_1 * if j_1 = 4 then v r else z r j_1) = … - (bf l j (y r) (z r) + bf l j (z r) (y r) + c * (bf l q (z r) (z r) - bf l p (z r) (z r)) / (rr (i + 1) - rr i))
    have z0 : z r 0=u r := rfl
    simp [Finset.sum_range_succ,mm,ps,bf,y,zz,z0]; ring
  have d1 (r) := (hasDerivAt_id' r).sub_const (rr i)
  --> d1 : ∀ (r : ℝ), HasDerivAt (fun x => x - rr i) 1 r
  have d0 (r) := (hasDerivAt_id' r).const_sub (rr (i+1))
  --> d0 : ∀ (r : ℝ), HasDerivAt (fun x => rr (i + 1) - x) (-1) r
  have D (r) := ((((d0 r).fun_mul (d0 r)).fun_mul (db i r)).fun_add ((((d0 r).fun_mul (d1 r)).fun_mul (db m r)).const_mul 2)).fun_add (((d1 r).fun_mul (d1 r)).fun_mul (db (i+1) r))
  have := intervalIntegral.sub_le_integral_of_hasDeriv_right_of_le (φ:=fun r => (rr (i+1)-rr i)^2*(r^2/2*v r^2+(uu i+cen l)*u r^2)) (H.r i h).1.le (fun r _ => (D r).continuousAt.continuousWithinAt) (fun r _ => (D r).hasDerivWithinAt) (Continuous.integrableOn_Icc (by fun_prop)) (fun r hr => by
    --> r : ℝ;  hr : r ∈ Ioo (rr i) (rr (i + 1))  ⊢ (long)
    have a := mul_le_mul_of_nonneg_left (M r Z.1) (sq_nonneg (rr (i+1)-r))
    --> a : (rr (i + 1) - r) ^ 2 * (bf l i (y r) (z r) + bf l i (z r) (y r) + 2 * (bf l m (z r) (z r) - bf l i (z r) (z r)) / (rr (i + 1) - rr i)) ≤ (rr (i + 1) - r) ^ 2 * (rr i ^ 2 / 2 * v r ^ 2 + (uu i + cen l) * u r ^ 2)
    --> ⊢ (long)
    have b := mul_le_mul_of_nonneg_left (M r Z.2.2) (sq_nonneg (r-rr i))
    --> b : (r - rr i) ^ 2 * (bf l (i + 1) (y r) (z r) + bf l (i + 1) (z r) (y r) + 2 * (bf l (i + 1) (z r) (z r) - bf l m (z r) (z r)) / (rr (i + 1) - rr i)) ≤ (r - rr i) ^ 2 * (rr i ^ 2 / 2 * v r ^ 2 + (uu i + cen l) * u r ^ 2)
    --> ⊢ (long)
    have c := mul_le_mul_of_nonneg_left (pow_le_pow_left₀ (rpos H h.le) hr.1.le 2) (mul_nonneg (pow_pos p 2).le (sq_nonneg (v r)))
    --> c : (rr (i + 1) - rr i) ^ 2 * v r ^ 2 * rr i ^ 2 ≤ (rr (i + 1) - rr i) ^ 2 * v r ^ 2 * r ^ 2
    --> ⊢ (long)
    have e := div_mul_cancel₀ ((rr (i+1)-r)*(bf l m (z r) (z r)-bf l i (z r) (z r))+(r-rr i)*(bf l (i+1) (z r) (z r)-bf l m (z r) (z r))) p.ne'
    --> e : ((rr (i + 1) - r) * (bf l m (z r) (z r) - bf l i (z r) (z r)) + (r - rr i) * (bf l (i + 1) (z r) (z r) - bf l m (z r) (z r))) / (rr (i + 1) - rr i) * (rr (i + 1) - rr i) = (rr (i + 1) - r) * (bf l m (z r) (z r) - bf l i (z r) (z r)) + (r - rr i) * (bf l (i + 1) (z r) (z r) - bf l m (z r) (z r))
    --> ⊢ (long)
    have f := mul_le_mul_of_nonneg_left (M r Z.2.1) (mul_pos (sub_pos.2 hr.1) (sub_pos.2 hr.2)).le
    --> f : (r - rr i) * (rr (i + 1) - r) * (bf l m (y r) (z r) + bf l m (z r) (y r) + 1 * (bf l (i + 1) (z r) (z r) - bf l i (z r) (z r)) / (rr (i + 1) - rr i)) ≤ (r - rr i) * (rr (i + 1) - r) * (rr i ^ 2 / 2 * v r ^ 2 + (uu i + cen l) * u r ^ 2)
    --> ⊢ (long)
    linear_combination a+b+2*f+c/2-2*e)
  rw [intervalIntegral.integral_const_mul] at this
  apply le_of_mul_le_mul_left _ (pow_pos p 2); /-> ⊢ (rr (i + 1) - rr i) ^ 2 * (… - bf l i (z (rr i)) (z (rr i))) ≤ (rr (i + 1) - rr i) ^ 2 * … -/ linarith
abbrev nu : Measure ℝ := volume.restrict (Ioc 0 3.55)
lemma radial (H : LF) {l} (hl : l<3) {u v : ℝ → ℝ} (cv : Continuous v) (d : ∀ r, HasDerivAt u (v r) r) :
    ∃ E, HI nu (fun r => r^2/2*v r^2+(uu (ix r)+cen l)*u r^2) E ∧ 0 ≤ E+∑ k∈Finset.range 3, (∫ r, ff l k (ix r)*u r ∂nu)^2 := by
  have cu : Continuous u := continuous_iff_continuousAt.2 fun r => (d r).continuousAt
  have I (a b) : IntervalIntegrable (fun r => r^2/2*v r^2+(uu (ix r)+cen l)*u r^2) volume a b := .add (Continuous.intervalIntegrable (by fun_prop) _ _) (ixi (uu ·+cen l) (by fun_prop) _ _)
  let z := fun r => zz (u r) fun k => ∫ t in 0..r, ff l k (ix t)*u t
  have A {i} (h : i<140000) := ixc H h (fun i r => r^2/2*v r^2+(uu i+cen l)*u r^2) I
  --> A : ∀ {i : ℕ}, i < 140000 → ∫ (r : ℝ) in 0..rr (i + 1), r ^ 2 / 2 * v r ^ 2 + (uu (ix r) + cen l) * u r ^ 2 = (∫ (r : ℝ) in 0..rr i, r ^ 2 / 2 * v r ^ 2 + (uu (ix r) + cen l) * u r ^ 2) + ∫ (r : ℝ) in rr i..rr (i + 1), r ^ 2 / 2 * v r ^ 2 + (uu i + cen l) * u r ^ 2
  have B {i} (h : i<140000) (k) := ixc H h (fun i r => ff l k i*u r) (ixi _ cu)
  --> B : ∀ {i : ℕ}, i < 140000 → ∀ (k : ℕ), ∫ (r : ℝ) in 0..rr (i + 1), ff l k (ix r) * u r = (∫ (r : ℝ) in 0..rr i, ff l k (ix r) * u r) + ∫ (r : ℝ) in rr i..rr (i + 1), ff l k i * u r
  have K (i) (h : 1 ≤ i) : i ≤ 140000 → bf l i (z (rr i)) (z (rr i)) ≤ ∫ r in 0..rr i, r^2/2*v r^2+(uu (ix r)+cen l)*u r^2 := by
    induction i,h using Nat.le_induction with
    | base =>
      --> ⊢ 1 ≤ 140000 → bf l 1 (z (rr 1)) (z (rr 1)) ≤ ∫ (r : ℝ) in 0..rr 1, …
      intro h
      --> h : 1 ≤ 140000
      have a := A (i:=0) h
      --> a : ∫ (r : ℝ) in 0..rr (0 + 1), r ^ 2 / 2 * v r ^ 2 + (uu (ix r) + cen l) * u r ^ 2 = (∫ (r : ℝ) in 0..rr 0, r ^ 2 / 2 * v r ^ 2 + (uu (ix r) + cen l) * u r ^ 2) + ∫ (r : ℝ) in rr 0..rr (0 + 1), r ^ 2 / 2 * v r ^ 2 + (uu 0 + cen l) * u r ^ 2
      have b := B (i:=0) h
      --> b : ∀ (k : ℕ), ∫ (r : ℝ) in 0..rr (0 + 1), ff l k (ix r) * u r = (∫ (r : ℝ) in 0..rr 0, ff l k (ix r) * u r) + ∫ (r : ℝ) in rr 0..rr (0 + 1), ff l k 0 * u r
      have f0 (k) : ff l k 0=0 := by simp [ff]
      simp only [zero_add,r0,intervalIntegral.integral_same,f0,zero_mul,intervalIntegral.integral_zero] at a b
      --> a : ∫ (r : ℝ) in 0..rr 1, … = ∫ (r : ℝ) in 0..rr 1, …
      --> b : ∀ (k : ℕ), ∫ (r : ℝ) in 0..rr 1, ff l k (ix r) * u r = 0
      rw [a]
      --> ⊢ bf l 1 (z (rr 1)) (z (rr 1)) ≤ ∫ (r : ℝ) in 0..rr 1, r ^ 2 / 2 * v r ^ 2 + (uu 0 + cen l) * u r ^ 2
      have D (r) := ((hasDerivAt_id' r).fun_mul ((d r).fun_mul (d r))).const_mul (-1/4)
      --> D : ∀ (r : ℝ), HasDerivAt (fun y => -1 / 4 * (y * (u y * u y))) (-1 / 4 * (1 * (u r * u r) + r * (v r * u r + u r * v r))) r
      refine le_trans ?_ (intervalIntegral.sub_le_integral_of_hasDeriv_right_of_le (rpos H h) (fun r _ => (D r).continuousAt.continuousWithinAt) (fun r _ => (D r).hasDerivWithinAt) (Continuous.integrableOn_Icc (by fun_prop)) fun r _ => ?_)
      --> ⊢ bf l 1 (z (rr 1)) (z (rr 1)) ≤ -1 / 4 * (rr 1 * (u (rr 1) * u (rr 1))) - -1 / 4 * (0 * (u 0 * u 0))
      · simp [bf,Finset.sum_range_succ,z,zz,b]; /-> ⊢ u (rr 1) * pp l 1 0 0 * u (rr 1) ≤ -1 / 4 * (rr 1 * (u (rr 1) * u (rr 1))) -/ nlinarith [(H.st l hl).2,sq_nonneg (u (rr 1))]
      --> r : ℝ;  x✝ : r ∈ Ioo 0 (rr 1)
      --> ⊢ -1 / 4 * (1 * (u r * u r) + r * (v r * u r + u r * v r)) ≤ r ^ 2 / 2 * v r ^ 2 + (uu 0 + cen l) * u r ^ 2
      · nlinarith [(H.st l hl).1,sq_nonneg (u r),sq_nonneg (r*v r+u r/2)]
    | succ i h ih =>
      --> ih : i ≤ 140000 → bf l i (z (rr i)) (z (rr i)) ≤ ∫ (r : ℝ) in 0..rr i, r ^ 2 / 2 * v r ^ 2 + (uu (ix r) + cen l) * u r ^ 2
      --> ⊢ i + 1 ≤ 140000 → bf l (i + 1) (z (rr (i + 1))) (z (rr (i + 1))) ≤ ∫ (r : ℝ) in 0..rr (i + 1), …
      intro k
      --> k : i + 1 ≤ 140000
      have a := cell H hl h k cu cv d fun k => ∫ t in 0..rr i, ff l k (ix t)*u t
      --> a : have z := fun r => zz (u r) fun k => (∫ (t : ℝ) in 0..rr i, ff l k (ix t) * u t) + ∫ (t : ℝ) in rr i..r, ff l k i * u t; bf l (i + 1) (z (rr (i + 1))) (z (rr (i + 1))) - bf l i (z (rr i)) (z (rr i)) ≤ ∫ (r : ℝ) in rr i..rr (i + 1), r ^ 2 / 2 * v r ^ 2 + (uu i + cen l) * u r ^ 2
      have b := ih (by omega)
      --> b : bf l i (z (rr i)) (z (rr i)) ≤ ∫ (r : ℝ) in 0..rr i, r ^ 2 / 2 * v r ^ 2 + (uu (ix r) + cen l) * u r ^ 2
      simp only [z,A k,B k,intervalIntegral.integral_same,add_zero] at a b ⊢
      --> b : bf l i (zz (u (rr i)) fun k => ∫ (t : ℝ) in 0..rr i, ff l k (ix t) * u t) (zz (u (rr i)) fun k => ∫ (t : ℝ) in 0..rr i, ff l k (ix t) * u t) ≤ …
      --> a : bf l (i + 1) (zz (u (rr (i + 1))) fun k => … + ∫ (t : ℝ) in rr i..rr (i + 1), ff l k i * u t) (zz (u (rr (i + 1))) fun k => (∫ (t : ℝ) in 0..rr i, ff l k (ix t) * u t) + ∫ (t : ℝ) in rr i..rr (i + 1), ff l k i * u t) - bf l i (zz (u (rr i)) fun k => ∫ (t : ℝ) in 0..rr i, ff l k (ix t) * u t) (zz (u (rr i)) fun k => ∫ (t : ℝ) in 0..rr i, ff l k (ix t) * u t) ≤ …
      --> ⊢ bf l (i + 1) (zz (u (rr (i + 1))) fun k => (∫ (r : ℝ) in 0..rr i, ff l k (ix r) * u r) + ∫ (r : ℝ) in rr i..rr (i + 1), ff l k i * u r) (zz (u (rr (i + 1))) fun k => (∫ (r : ℝ) in 0..rr i, ff l k (ix r) * u r) + ∫ (r : ℝ) in rr i..rr (i + 1), ff l k i * u r) ≤ (∫ (r : ℝ) in 0..rr i, …) + ∫ (r : ℝ) in rr i..rr (i + 1), r ^ 2 / 2 * v r ^ 2 + (uu i + cen l) * u r ^ 2
      linarith
  have a := K 140000 (by omega) le_rfl
  --> a : bf l 140000 (z (rr 140000)) (z (rr 140000)) ≤ ∫ (r : ℝ) in 0..rr 140000, r ^ 2 / 2 * v r ^ 2 + (uu (ix r) + cen l) * u r ^ 2
  have b := H.en l hl (z 3.55)
  refine ⟨_,hi (I 0 3.55).1,?_⟩
  --> ⊢ 0 ≤ ∫ (x : ℝ), x ^ 2 / 2 * v x ^ 2 + (uu (ix x) + cen l) * u x ^ 2 ∂nu + …
  simp only [rN,z,intervalIntegral.integral_of_le (show (0:ℝ) ≤ 3.55 by norm_num)] at a b
  --> a : bf l 140000 (zz (u 3.55) fun k => ∫ (x : ℝ) in Ioc 0 3.55, ff l k (ix x) * u x ∂volume) (zz (u 3.55) fun k => ∫ (x : ℝ) in Ioc 0 3.55, ff l k (ix x) * u x ∂volume) ≤ ∫ (r : ℝ) in Ioc 0 3.55, … ∂volume
  --> b : 0 ≤ ∑ x ∈ Finset.range 4, ∑ x_1 ∈ Finset.range 4, zz (u 3.55) (fun k => ∫ (x : ℝ) in Ioc 0 3.55, ff l k (ix x) * u x ∂volume) x * (pp l 140000 x x_1 + ↑(if x = x_1 ∧ 0 < x then 1 else 0)) * zz (u 3.55) (fun k => ∫ (x : ℝ) in Ioc 0 3.55, ff l k (ix x) * u x ∂volume) x_1
  simp [bf,Finset.sum_range_succ,zz,nu] at a b ⊢
  --> ⊢ 0 ≤ ∫ (x : ℝ) in Ioc 0 3.55, … ∂volume + ((∫ (r : ℝ) in Ioc 0 3.55, ff l 0 (ix r) * u r ∂volume) ^ 2 + (∫ (r : ℝ) in Ioc 0 3.55, ff l 1 (ix r) * u r ∂volume) ^ 2 + (∫ (r : ℝ) in Ioc 0 3.55, ff l 2 (ix r) * u r ∂volume) ^ 2)
  linarith
def cut (f : Space → ℝ) := (closedBall (0:Space) 3.55).indicator f
lemma cute (f x) : cut f x=if ‖x‖ ≤ 3.55 then f x else 0 := by simp [cut,indicator]
lemma nsm {r : ℝ} (h : 0<r) (w : Sp) : ‖r • w.1‖=r := by simp [norm_smul,h.le]
lemma polarL {f : Space → ℝ} {g : ℝ → ℝ} (h : Integrable f) (z : ∀ x, 3.55<‖x‖ → f x=0) (e : ∀ r, 0<r → r ≤ 3.55 → r^2*∫ w, f (r • w.1) ∂sg=g r) : HI nu g ((∫ x, f x)/ka) := by
  have p := ((polar h).mul ka⁻¹)
  --> p : HI (volume.restrict (Ioi 0)) (fun x => ka⁻¹ * (ka * (x ^ 2 * ∫ (w : ↑Sp), f (x • ↑w) ∂sg))) (ka⁻¹ * ∫ (x : Space), f x)
  simp only [inv_mul_cancel_left₀ ka_pos.ne'] at p
  --> p : HI (volume.restrict (Ioi 0)) (fun x => x ^ 2 * ∫ (w : ↑Sp), f (x • ↑w) ∂sg) (ka⁻¹ * ∫ (x : Space), f x)
  refine ⟨(IntegrableOn.mono_set p.1 Ioc_subset_Ioi_self).congr_fun (fun r h => e r h.1 h.2) measurableSet_Ioc,?_⟩
  --> ⊢ ∫ (x : ℝ), g x ∂nu = (∫ (x : Space), f x) / ka
  rw [div_eq_inv_mul,← p.2,setIntegral_eq_of_subset_of_forall_diff_eq_zero measurableSet_Ioi (Ioc_subset_Ioi_self : Ioc (0:ℝ) 3.55 ⊆ _)]
  --> ⊢ ∫ (x : ℝ), g x ∂nu = ∫ (x : ℝ) in Ioc 0 3.55, x ^ 2 * ∫ (w : ↑Sp), f (x • ↑w) ∂sg ∂volume
  · exact setIntegral_congr_fun measurableSet_Ioc fun r h => (e r h.1 h.2).symm
  --> ⊢ ∀ x ∈ Ioi 0 \ Ioc 0 3.55, x ^ 2 * ∫ (w : ↑Sp), f (x • ↑w) ∂sg = 0
  intro r h
  --> r : ℝ;  h : r ∈ Ioi 0 \ Ioc 0 3.55  ⊢ r ^ 2 * ∫ (w : ↑Sp), f (r • ↑w) ∂sg = 0
  have (w : Sp) := z (r • w.1) (by rw [nsm h.1]; /-> w : ↑Sp  ⊢ 3.55 < r -/ exact not_le.1 fun k => h.2 ⟨h.1,k⟩)
  --> this : ∀ (w : ↑Sp), f (r • ↑w) = 0
  simp [this]
def FF (m : Fin 4) (k : ℕ) := cut fun x => ff (ll m) k (ix ‖x‖)/‖x‖^2*YY m (‖x‖⁻¹ • x)
def UU := cut fun x => uu (ix ‖x‖)/‖x‖^2
section
variable {X : Type} [NormedAddCommGroup X] [MeasureSpace X] {f g : X → ℝ}
structure BC (f : X → ℝ) : Prop where
  m : Measurable f
  b : ∃ C, ∀ x, ‖f x‖ ≤ C
  c : HasCompactSupport f
lemma bc [BorelSpace X] (h : Continuous f) (k : HasCompactSupport f) : BC f := ⟨h.measurable,k.exists_bound_of_continuous h,k⟩
lemma BC.int [IsFiniteMeasureOnCompacts (volume : Measure X)] (h : BC f) : Integrable f :=
  (integrableOn_iff_integrable_of_support_subset (subset_tsupport f)).1 (Measure.integrableOn_of_bounded h.c.measure_lt_top.ne h.m.aestronglyMeasurable (.of_forall h.b.choose_spec))
lemma BC.mul (h : BC f) (k : BC g) : BC fun x => f x*g x :=
  ⟨h.m.mul k.m,⟨_,fun x => norm_mul_le_of_le (h.b.choose_spec x) (k.b.choose_spec x)⟩,h.c.mul_right⟩
end
lemma Fbc (H : LF) (m k) : BC (FF m k) := by
  unfold FF cut
  --> ⊢ BC ((closedBall 0 3.55).indicator fun x => ff (ll m) k (ix ‖x‖) / ‖x‖ ^ 2 * YY m (‖x‖⁻¹ • x))
  refine ⟨Measurable.indicator (by have := (Yc m).measurable; fun_prop) measurableSet_closedBall,?_,.intro (isCompact_closedBall 0 3.55) fun x h => indicator_of_notMem h _⟩
  --> ⊢ ∃ C, ∀ (x : Space), ‖(closedBall 0 3.55).indicator (fun x => …) x‖ ≤ C
  obtain ⟨C,c⟩ := ixb (ff (ll m) k)
  --> C : ℝ;  c : ∀ (r : ℝ), ‖ff (ll m) k (ix r)‖ ≤ C
  obtain ⟨D,d⟩ := (isCompact_closedBall (0:Space) 1).exists_bound_of_continuousOn (Yc m).continuousOn
  --> D : ℝ;  d : ∀ x ∈ closedBall 0 1, ‖YY m x‖ ≤ D
  have C0 := (norm_nonneg _).trans (c 0)
  --> C0 : 0 ≤ C
  have p : 0<rr 1 := r0 ▸ (H.r 0 (by omega)).1
  refine ⟨C/rr 1^2*D,fun x => (norm_indicator_le_norm_self _ _).trans (norm_mul_le_of_le ?_ (d _ (by simp [norm_smul,inv_mul_le_one])))⟩
  --> x : Space  ⊢ ‖ff (ll m) k (ix ‖x‖) / ‖x‖ ^ 2‖ ≤ C / rr 1 ^ 2
  by_cases z : x=0
  --> z : x = 0
  · simp [z]; /-> ⊢ 0 ≤ C / rr 1 ^ 2 -/ positivity
  --> z : ¬x = 0
  rcases le_total ‖x‖ (rr 1) with l|l
  --> l : ‖x‖ ≤ rr 1
  · rw [ixq H (i:=0) (by omega) (by simpa [r0]) (.inl l)]; simp [ff]; positivity
  --> l : rr 1 ≤ ‖x‖
  · rw [norm_div,norm_pow,norm_norm]; gcongr; /-> ⊢ ‖ff (ll m) k (ix ‖x‖)‖ ≤ C -/ exact c _
lemma Uli : LocallyIntegrable UU := by
  obtain ⟨C,c⟩ := ixb uu
  --> C : ℝ;  c : ∀ (r : ℝ), ‖uu (ix r)‖ ≤ C
  refine (locallyIntegrable_of_norm_le_rpow (C:=C) (α:=2) (by simp) (by norm_num) (.of_forall fun x => ?_) (Measurable.aestronglyMeasurable (by fun_prop))).indicator measurableSet_closedBall
  --> x : Space  ⊢ ‖uu (ix ‖x‖) / ‖x‖ ^ 2‖ ≤ C * ‖x‖ ^ (-2)
  rw [Real.rpow_neg (norm_nonneg _),Real.rpow_two,norm_div,norm_pow,norm_norm,div_eq_mul_inv]; gcongr; /-> ⊢ ‖uu (ix ‖x‖)‖ ≤ C -/ exact c _
lemma Fn (H : LF) (m k) : ∫ x, FF m k x*FF m k x=ka*nf (ll m) k := by
  have p := polarL (g:=fun r => ff (ll m) k (ix r)^2*r^(-2:ℤ)) ((Fbc H m k).mul (Fbc H m k)).int (fun x h => by simp [FF,cute,h.not_ge]) (fun r a b => by
    --> r : ℝ;  a : 0 < r;  b : r ≤ 3.55
    --> ⊢ r ^ 2 * ∫ (w : ↑Sp), FF m k (r • ↑w) * FF m k (r • ↑w) ∂sg = ff (ll m) k (ix r) ^ 2 * r ^ (-2)
    simp only [FF,cute,nsm a,if_pos b,inv_smul_smul₀ a.ne',mul_mul_mul_comm _ (YY _ _),integral_const_mul]
    --> ⊢ r ^ 2 * (ff (ll m) k (ix r) / r ^ 2 * (ff (ll m) k (ix r) / r ^ 2) * ∫ (a : ↑Sp), YY m ↑a * YY m ↑a ∂sg) = ff (ll m) k (ix r) ^ 2 * r ^ (-2)
    rw [← ip,Yo,if_pos rfl]; simp only [zpow_neg,zpow_ofNat]; /-> ⊢ r ^ 2 * (ff (ll m) k (ix r) / r ^ 2 * (ff (ll m) k (ix r) / r ^ 2) * 1) = ff (ll m) k (ix r) ^ 2 * (r ^ 2)⁻¹ -/ field_simp)
  --> p : HI nu (fun r => ff (ll m) k (ix r) ^ 2 * r ^ (-2)) ((∫ (x : Space), FF m k x * FF m k x) / ka)
  have K := intervalIntegral.sum_integral_adjacent_intervals (a:=rr) (n:=140000) (fun i h => (intervalIntegrable_iff_integrableOn_Ioc_of_le (H.r i h).1.le).2 (IntegrableOn.mono_set p.1 (Ioc_subset_Ioc (rpos H h.le) ((rmono H h le_rfl).trans rN.le))))
  --> K : ∑ k_1 ∈ Finset.range 140000, ∫ (x : ℝ) in rr k_1..rr (k_1 + 1), ff (ll m) k (ix x) ^ 2 * x ^ (-2) = ∫ (x : ℝ) in rr 0..rr 140000, ff (ll m) k (ix x) ^ 2 * x ^ (-2)
  rw [r0,rN,intervalIntegral.integral_of_le (by norm_num),p.2,eq_div_iff ka_pos.ne'] at K
  --> K : (∑ k_1 ∈ Finset.range 140000, …) * ka = ∫ (x : Space), FF m k x * FF m k x
  rw [← K,mul_comm,nf]; refine congrArg _ (Finset.sum_congr rfl fun i h => ?_)
  --> i : ℕ;  h : i ∈ Finset.range 140000
  --> ⊢ ∫ (x : ℝ) in rr i..rr (i + 1), ff (ll m) k (ix x) ^ 2 * x ^ (-2) = if i = 0 then 0 else ff (ll m) k i ^ 2 * (1 / rr i - 1 / rr (i + 1))
  rw [Finset.mem_range] at h
  --> h : i < 140000
  rw [intervalIntegral.integral_congr_ae (g:=fun r => ff (ll m) k i^2*r^(-2:ℤ)) (.of_forall fun r hr => by rw [uIoc_of_le (H.r i h).1.le] at hr; /-> r : ℝ;  hr : r ∈ Ioc (rr i) (rr (i + 1))  ⊢ ff (ll m) k (ix r) ^ 2 * r ^ (-2) = ff (ll m) k i ^ 2 * r ^ (-2) -/ rw [ixq H h hr.1 (.inl hr.2)])]
  --> ⊢ ∫ (x : ℝ) in rr i..rr (i + 1), ff (ll m) k i ^ 2 * x ^ (-2) = …
  by_cases z : i=0
  --> z : i = 0
  · simp [z,ff]
  --> z : ¬i = 0
  have : 0<rr i := (r0 ▸ (H.r 0 (by omega)).1).trans_le (rmono H (by omega) h.le)
  rw [intervalIntegral.integral_const_mul,integral_zpow (.inr ⟨by omega,by rw [uIcc_of_le (H.r i h).1.le]; /-> ⊢ 0 ∉ Icc (rr i) (rr (i + 1)) -/ exact fun h => this.not_ge h.1⟩)]
  --> ⊢ ff (ll m) k i ^ 2 * ((rr (i + 1) ^ (-2 + 1) - rr i ^ (-2 + 1)) / (↑(-2) + 1)) = …
  rw [if_neg z]; generalize rr i=a; generalize rr (i+1)=b; refine congrArg _ ?_; norm_num; /-> a b : ℝ  ⊢ (b⁻¹ - a⁻¹) / -1 = a⁻¹ - b⁻¹ -/ ring
def kin (f : Space → ℝ) (x) := ∑ k, fderiv ℝ f x (ee k)^2/2
lemma kinc {f} (h : Sm f) : Continuous (kin f) := by have := h.continuous_fderiv (by simp); unfold kin; fun_prop
lemma kinp {f : Space → ℝ} (h : Sm f) (r : ℝ) (w : Sp) : r^2*kin f (r • w.1)=r^2/2*fderiv ℝ f (r • w.1) w.1^2+1/2*Ga (fun x => f (r • x)) (fun x => f (r • x)) w := by
  have d : fderiv ℝ (fun x => f (r • x)) w.1=r • fderiv ℝ f (r • w.1) := fderiv_comp_smul r
  simp only [kin,Ga,DD,d]
  --> ⊢ r ^ 2 * ∑ k, (fderiv ℝ f (r • ↑w)) (ee k) ^ 2 / 2 = … + 1 / 2 * ∑ x, (r • fderiv ℝ f (r • ↑w)) ((AA x) ↑w) * (r • fderiv ℝ f (r • ↑w)) ((AA x) ↑w)
  generalize fderiv ℝ f (r • w.1)=T
  --> T : Space →L[ℝ] ℝ
  --> ⊢ r ^ 2 * ∑ k, T (ee k) ^ 2 / 2 = r ^ 2 / 2 * T ↑w ^ 2 + 1 / 2 * ∑ x, (r • T) ((AA x) ↑w) * (r • T) ((AA x) ↑w)
  have : T w.1=T (w.1 0 • ee 0+w.1 1 • ee 1+w.1 2 • ee 2) := by congr 1; ext k; /-> k : Fin 3  ⊢ (↑w).ofLp k = ((↑w).ofLp 0 • ee 0 + (↑w).ofLp 1 • ee 1 + (↑w).ofLp 2 • ee 2).ofLp k -/ fin_cases k <;> simp [ee]
  simp [this,Fin.sum_univ_three,AAe,nx]
  linear_combination (-r^2/2*(T (ee 0)^2+T (ee 1)^2+T (ee 2)^2))*ssq w
lemma pyth {g : Sp → ℝ} (h : Continuous g) : HI sg (fun w => (g w-∑ m, (∫ v, g v*YY m v.1 ∂sg)*YY m w.1)^2) ((∫ w, g w^2 ∂sg)-∑ m, (∫ v, g v*YY m v.1 ∂sg)^2) := by
  let c := fun m => ∫ v, g v*YY m v.1 ∂sg
  refine (((hi (ci (f:=fun w => g w^2) (by fun_prop))).sub (HI.all fun m => (hi (ci (f:=fun w => g w*YY m w.1) (by fun_prop))).mul (2*c m))).add (HI.all fun a => HI.all fun b => (hip (YE a).1 (YE b).1).mul (c a*c b))).cg (fun w => ?_) ?_ <;> simp [Yo,Fin.sum_univ_four,c] <;> ring
lemma cpar {f : ℝ → Sp → ℝ} (h : Continuous f.uncurry) : Continuous fun r => ∫ w, f r w ∂sg := by
  simpa using continuous_parametric_integral_of_continuous (μ:=sg) h isCompact_univ
lemma ray {f : Space → ℝ} (h : Sm f) (w : Space) (r : ℝ) : HasDerivAt (fun r : ℝ => f (r • w)) (fderiv ℝ f (r • w) w) r :=
  (h.differentiable (by simp) _).hasFDerivAt.comp_hasDerivAt r (by simpa using (hasDerivAt_id' r).smul_const w)
lemma ballb (H : LF) {f : Space → ℝ} (h : Sm f) (hc : HasCompactSupport f) : ∃ E, HI volume (fun x => cut (kin f) x+UU x*f x^2) E ∧ 0 ≤ E+∑ m, ∑ k : Fin 3, ka⁻¹*(∫ x, FF m k x*f x)^2 := by
  have c1 := h.continuous
  --> c1 : Continuous f
  have c2 := h.continuous_fderiv (by simp)
  --> c2 : Continuous (fderiv ℝ f)
  let u := fun m (r : ℝ) => ∫ w, f (r • w.1)*YY m w.1 ∂sg
  let v := fun m (r : ℝ) => ∫ w, fderiv ℝ f (r • w.1) w.1*YY m w.1 ∂sg
  have cu (m) : Continuous (u m) := cpar (by fun_prop)
  have cv (m) : Continuous (v m) := cpar (by fun_prop)
  have d (m r) : HasDerivAt (u m) (v m r) r := by
    obtain ⟨C,hC⟩ := ((isCompact_closedBall r 1).prod (isCompact_univ (X:=Sp))).exists_bound_of_continuousOn (f:=fun p => fderiv ℝ f (p.1 • p.2.1) p.2.1*YY m p.2.1) (Continuous.continuousOn (by fun_prop))
    --> C : ℝ;  hC : ∀ x ∈ closedBall r 1 ×ˢ univ, ‖(fderiv ℝ f (x.1 • ↑x.2)) ↑x.2 * YY m ↑x.2‖ ≤ C
    exact (hasDerivAt_integral_of_dominated_loc_of_deriv_le (μ:=sg) (F:=fun (t:ℝ) w => f (t • w.1)*YY m w.1) (F':=fun t w => fderiv ℝ f (t • w.1) w.1*YY m w.1) (closedBall_mem_nhds r one_pos)
      (.of_forall fun t => (ci (by fun_prop)).1) (ci (by fun_prop)) (ci (by fun_prop)).1 (.of_forall fun w t ht => hC (t,w) ⟨ht,trivial⟩) (integrable_const C) (.of_forall fun w t _ => (ray h _ t).mul_const _)).2
  choose E e1 e2 using fun m => radial H (l:=ll m) (by unfold ll; split_ifs <;> omega) (cv m) (d m)
  --> E : Fin 4 → ℝ
  --> e1 : ∀ (m : Fin 4), HI nu (fun r => r ^ 2 / 2 * v m r ^ 2 + (uu (ix r) + cen (ll m)) * u m r ^ 2) (E m)
  --> e2 : ∀ (m : Fin 4), 0 ≤ E m + ∑ k ∈ Finset.range 3, (∫ (r : ℝ), ff (ll m) k (ix r) * u m r ∂nu) ^ 2
  let a := fun (r : ℝ) (w : Sp) => f (r • w.1)-∑ m, u m r*YY m w.1
  let b := fun (r : ℝ) (w : Sp) => fderiv ℝ f (r • w.1) w.1-∑ m, v m r*YY m w.1
  have ca : Continuous fun p : ℝ×Sp => a p.1 p.2 := by dsimp only [a]; /-> ⊢ Continuous fun p => f (p.1 • ↑p.2) - ∑ m, u m p.1 * YY m ↑p.2 -/ fun_prop
  have cb : Continuous fun p : ℝ×Sp => b p.1 p.2 := by dsimp only [b]; /-> ⊢ Continuous fun p => (fderiv ℝ f (p.1 • ↑p.2)) ↑p.2 - ∑ m, v m p.1 * YY m ↑p.2 -/ fun_prop
  have pi {g : ℝ×Sp → ℝ} (c : Continuous g) : Integrable g (nu.prod sg) := by
    rw [nu,Measure.restrict_prod_eq_prod_univ]
    --> ⊢ Integrable g ((volume.prod sg).restrict (Ioc 0 3.55 ×ˢ univ))
    exact (c.continuousOn.integrableOn_compact (isCompact_Icc.prod isCompact_univ)).mono_set (prod_mono Ioc_subset_Icc_self le_rfl)
  obtain ⟨C,hC⟩ := ixb (uu ·+cen 2)
  --> C : ℝ;  hC : ∀ (r : ℝ), ‖uu (ix r) + cen 2‖ ≤ C
  have I : Integrable (fun p : ℝ×Sp => p.1^2/2*b p.1 p.2^2+(uu (ix p.1)+cen 2)*a p.1 p.2^2) (nu.prod sg) :=
    (pi (.mul (by fun_prop) (cb.pow 2))).add ((pi (ca.pow 2)).bdd_mul (Measurable.aestronglyMeasurable (by fun_prop)) (.of_forall fun p => hC p.1))
  have I2 := (hi I.integral_prod_left)
  --> I2 : HI nu (fun x => ∫ (y : ↑Sp), (x, y).1 ^ 2 / 2 * b (x, y).1 (x, y).2 ^ 2 + (uu (ix (x, y).1) + cen 2) * a (x, y).1 (x, y).2 ^ 2 ∂sg) (∫ (x : ℝ), ∫ (y : ↑Sp), (x, y).1 ^ 2 / 2 * b (x, y).1 (x, y).2 ^ 2 + (uu (ix (x, y).1) + cen 2) * a (x, y).1 (x, y).2 ^ 2 ∂sg ∂nu)
  have P : 0 ≤ ∫ r, ∫ w, r^2/2*b r w^2+(uu (ix r)+cen 2)*a r w^2 ∂sg ∂nu := by
    rw [integral_integral_swap I]; refine integral_nonneg fun w => ?_
    --> w : ↑Sp  ⊢ 0 w ≤ ∫ (x : ℝ), x ^ 2 / 2 * b x w ^ 2 + (uu (ix x) + cen 2) * a x w ^ 2 ∂nu
    obtain ⟨E,x,y⟩ := radial H (l:=2) (by omega) (u:=(a · w)) (v:=(b · w)) (by dsimp only [b]; fun_prop) fun r => (ray h _ r).sub (.fun_sum fun m _ => (d m r).mul_const _)
    --> e1 : ∀ (m : Fin 4), HI nu (fun r => r ^ 2 / 2 * v m r ^ 2 + (uu (ix r) + cen (ll m)) * u m r ^ 2) (E✝ m)
    --> e2 : ∀ (m : Fin 4), 0 ≤ E✝ m + ∑ k ∈ Finset.range 3, (∫ (r : ℝ), ff (ll m) k (ix r) * u m r ∂nu) ^ 2
    --> E : ℝ;  x : HI nu (fun r => r ^ 2 / 2 * b r w ^ 2 + (uu (ix r) + cen 2) * a r w ^ 2) E
    --> y : 0 ≤ E + ∑ k ∈ Finset.range 3, (∫ (r : ℝ), ff 2 k (ix r) * a r w ∂nu) ^ 2
    exact le_trans (by simpa [ff] using y) x.2.ge
  have J : Integrable fun x => cut (kin f) x+UU x*f x^2 :=
    (((kinc h).continuousOn.integrableOn_compact (isCompact_closedBall _ _)).integrable_indicator measurableSet_closedBall).add (Uli.integrable_smul_right_of_hasCompactSupport (c1.pow 2) (hc.comp_left (g:=(·^2)) (by simp)))
  have K := (I2.add (HI.all e1)).2.symm.trans_le (setIntegral_mono_on (I2.add (HI.all e1)).1 (polarL J (fun x h => by simp [UU,cute,h.not_ge]) fun _ _ _ => rfl).1 measurableSet_Ioc fun r hr => by
    --> r : ℝ;  hr : r ∈ Ioc 0 3.55
    --> ⊢ ∫ (y : ↑Sp), (r, y).1 ^ 2 / 2 * b (r, y).1 (r, y).2 ^ 2 + (uu (ix (r, y).1) + cen 2) * a (r, y).1 (r, y).2 ^ 2 ∂sg + ∑ i, (r ^ 2 / 2 * v i r ^ 2 + (uu (ix r) + cen (ll i)) * u i r ^ 2) ≤ r ^ 2 * ∫ (w : ↑Sp), cut (kin f) (r • ↑w) + UU (r • ↑w) * f (r • ↑w) ^ 2 ∂sg
    have s : Sm fun x => f (r • x) := by fun_prop
    have x := ((pyth (g:=fun w => fderiv ℝ f (r • w.1) w.1) (by fun_prop)).mul (r^2/2)).add ((pyth (g:=fun w => f (r • w.1)) (by fun_prop)).mul (uu (ix r)+cen 2))
    have y := ((((hi (ci (f:=fun w => fderiv ℝ f (r • w.1) w.1^2) (by fun_prop))).mul (r^2/2)).add ((hQ s).mul (1/2))).add ((hip s s).mul (uu (ix r)))).cg (g:=fun w => r^2*(cut (kin f) (r • w.1)+UU (r • w.1)*f (r • w.1)^2)) (fun w => by
      --> w : ↑Sp
      --> ⊢ r ^ 2 / 2 * (fderiv ℝ f (r • ↑w)) ↑w ^ 2 + 1 / 2 * Ga (fun x => f (r • x)) (fun x => f (r • x)) ↑w + uu (ix r) * (f (r • ↑w) * f (r • ↑w)) = r ^ 2 * (cut (kin f) (r • ↑w) + UU (r • ↑w) * f (r • ↑w) ^ 2)
      rw [← kinp h]; simp only [UU,cute,nsm hr.1,if_pos hr.2]; have := hr.1; field_simp) rfl
    --> y : HI sg (fun w => r ^ 2 * (cut (kin f) (r • ↑w) + UU (r • ↑w) * f (r • ↑w) ^ 2)) ((r ^ 2 / 2 * ∫ (x : ↑Sp), (fderiv ℝ f (r • ↑x)) ↑x ^ 2 ∂sg + 1 / 2 * QQ fun x => f (r • x)) + uu (ix r) * ip (fun x => f (r • x)) fun x => f (r • x))
    have z := gap s
    --> z : (6 * ip (fun x => f (r • x)) fun x => f (r • x)) + ∑ m, (lam (ll m) - 6) * ip (fun x => f (r • x)) (YY m) ^ 2 ≤ QQ fun x => f (r • x)
    simp only [a,b,u,v]
    --> ⊢ ∫ (y : ↑Sp), r ^ 2 / 2 * ((fderiv ℝ f (r • ↑y)) ↑y - ∑ x, (∫ (w : ↑Sp), (fderiv ℝ f (r • ↑w)) ↑w * YY x ↑w ∂sg) * YY x ↑y) ^ 2 + (uu (ix r) + cen 2) * (f (r • ↑y) - ∑ x, (∫ (w : ↑Sp), f (r • ↑w) * YY x ↑w ∂sg) * YY x ↑y) ^ 2 ∂sg + ∑ x, (r ^ 2 / 2 * (∫ (w : ↑Sp), (fderiv ℝ f (r • ↑w)) ↑w * YY x ↑w ∂sg) ^ 2 + (uu (ix r) + cen (ll x)) * (∫ (w : ↑Sp), f (r • ↑w) * YY x ↑w ∂sg) ^ 2) ≤ …
    rw [x.2,← integral_const_mul (r^2),y.2]
    --> ⊢ r ^ 2 / 2 * (∫ (w : ↑Sp), (fderiv ℝ f (r • ↑w)) ↑w ^ 2 ∂sg - ∑ m, (∫ (v : ↑Sp), (fderiv ℝ f (r • ↑v)) ↑v * YY m ↑v ∂sg) ^ 2) + (uu (ix r) + cen 2) * (∫ (w : ↑Sp), f (r • ↑w) ^ 2 ∂sg - ∑ m, (∫ (v : ↑Sp), f (r • ↑v) * YY m ↑v ∂sg) ^ 2) + … ≤ (r ^ 2 / 2 * ∫ (x : ↑Sp), (fderiv ℝ f (r • ↑x)) ↑x ^ 2 ∂sg + 1 / 2 * QQ fun x => f (r • x)) + uu (ix r) * ip (fun x => f (r • x)) fun x => f (r • x)
    simp [Fin.sum_univ_four,ip,← sq,cen,lam,ll] at z ⊢; /-> z : 6 * ∫ (w : ↑Sp), f (r • ↑w) ^ 2 ∂sg + (-(6 * (∫ (w : ↑Sp), f (r • ↑w) * YY 0 ↑w ∂sg) ^ 2) + (1 + 1 - 6) * (∫ (w : ↑Sp), f (r • ↑w) * YY 1 ↑w ∂sg) ^ 2 + (1 + 1 - 6) * (∫ (w : ↑Sp), f (r • ↑w) * YY 2 ↑w ∂sg) ^ 2 + (1 + 1 - 6) * (∫ (w : ↑Sp), f (r • ↑w) * YY 3 ↑w ∂sg) ^ 2) ≤ QQ fun x => f (r • x)  ⊢ (long) -/ linarith)
  --> K : ∫ (x : ℝ), ∫ (y : ↑Sp), (x, y).1 ^ 2 / 2 * b (x, y).1 (x, y).2 ^ 2 + (uu (ix (x, y).1) + cen 2) * a (x, y).1 (x, y).2 ^ 2 ∂sg ∂nu + ∑ i, E i ≤ ∫ (x : ℝ) in Ioc 0 3.55, x ^ 2 * ∫ (w : ↑Sp), cut (kin f) (x • ↑w) + UU (x • ↑w) * f (x • ↑w) ^ 2 ∂sg ∂volume
  rw [(polarL J (fun x h => by simp [UU,cute,h.not_ge]) fun _ _ _ => rfl).2] at K
  --> K : … ≤ (∫ (x : Space), cut (kin f) x + UU x * f x ^ 2) / ka
  have O (m k) := (polarL (g:=fun r => ff (ll m) k (ix r)*u m r) ((Fbc H m k).mul (bc c1 hc)).int (fun x h => by simp [FF,cute,h.not_ge]) (fun r a b => by
    --> ca : Continuous fun p => a✝ p.1 p.2;  cb : Continuous fun p => b✝ p.1 p.2
    --> I : Integrable (fun p => p.1 ^ 2 / 2 * b✝ p.1 p.2 ^ 2 + (uu (ix p.1) + cen 2) * a✝ p.1 p.2 ^ 2) (nu.prod sg)
    --> I2 : HI nu (fun x => ∫ (y : ↑Sp), (x, y).1 ^ 2 / 2 * b✝ (x, y).1 (x, y).2 ^ 2 + (uu (ix (x, y).1) + cen 2) * a✝ (x, y).1 (x, y).2 ^ 2 ∂sg) (∫ (x : ℝ), ∫ (y : ↑Sp), (x, y).1 ^ 2 / 2 * b✝ (x, y).1 (x, y).2 ^ 2 + (uu (ix (x, y).1) + cen 2) * a✝ (x, y).1 (x, y).2 ^ 2 ∂sg ∂nu)
    --> P : 0 ≤ ∫ (r : ℝ), ∫ (w : ↑Sp), r ^ 2 / 2 * b✝ r w ^ 2 + (uu (ix r) + cen 2) * a✝ r w ^ 2 ∂sg ∂nu
    --> K : ∫ (x : ℝ), ∫ (y : ↑Sp), (x, y).1 ^ 2 / 2 * b✝ (x, y).1 (x, y).2 ^ 2 + (uu (ix (x, y).1) + cen 2) * a✝ (x, y).1 (x, y).2 ^ 2 ∂sg ∂nu + ∑ i, E i ≤ …
    --> m : Fin 4;  k : ℕ;  r : ℝ;  a : 0 < r;  b : r ≤ 3.55
    --> ⊢ r ^ 2 * ∫ (w : ↑Sp), FF m k (r • ↑w) * f (r • ↑w) ∂sg = ff (ll m) k (ix r) * u m r
    simp only [FF,cute,nsm a,if_pos b,inv_smul_smul₀ a.ne',u,← integral_const_mul]; congr 1; ext w; field_simp)).2
  --> O : ∀ (m : Fin 4) (k : ℕ), ∫ (x : ℝ), (fun r => ff (ll m) k (ix r) * u m r) x ∂nu = (∫ (x : Space), FF m k x * f x) / ka
  refine ⟨_,hi J,?_⟩
  --> ⊢ 0 ≤ (∫ (x : Space), cut (kin f) x + UU x * f x ^ 2) + ∑ m, ∑ k, ka⁻¹ * (∫ (x : Space), FF m (↑k) x * f x) ^ 2
  have S := Finset.sum_nonneg fun m (_ : m∈Finset.univ) => e2 m
  --> S : 0 ≤ ∑ i, (E i + ∑ k ∈ Finset.range 3, (∫ (r : ℝ), ff (ll i) k (ix r) * u i r ∂nu) ^ 2)
  simp only [O,Finset.sum_add_distrib,Finset.sum_range] at S
  --> S : 0 ≤ ∑ x, E x + ∑ x, ∑ i, ((∫ (x_1 : Space), FF x (↑i) x_1 * f x_1) / ka) ^ 2
  apply nonneg_of_mul_nonneg_left _ (inv_pos.2 ka_pos)
  --> ⊢ 0 ≤ (… + …) * ka⁻¹
  simp only [Fin.sum_univ_four,Fin.sum_univ_three] at S K ⊢
  --> K : ∫ (x : ℝ), ∫ (y : ↑Sp), x ^ 2 / 2 * b x y ^ 2 + (uu (ix x) + cen 2) * a x y ^ 2 ∂sg ∂nu + (E 0 + E 1 + E 2 + E 3) ≤ …
  --> ⊢ (long)
  linear_combination S+K+P
end
noncomputable section
open MeasureTheory Set Filter Topology Metric
open scoped ENNReal
set_option maxHeartbeats 1000000
open Numerics Function
abbrev Cf (n : ℕ) := Fin n → Space
section
variable {n : ℕ}
lemma slice {F G : Cf n → ℝ} (i : Fin n) (f : Integrable F) (g : Integrable G) (h : ∀ x, ∫ y, F (update x i y) ≤ ∫ y, G (update x i y)) : ∫ x, F x ≤ ∫ x, G x := …  -- left out, as it's proved elsewhere
lemma sliceq {F G : Cf n → ℝ} (i : Fin n) (f : Integrable F) (g : Integrable G) (h : ∀ x, ∫ y, F (update x i y) = ∫ y, G (update x i y)) : ∫ x, F x = ∫ x, G x :=
  (slice i f g fun x => (h x).le).antisymm (slice i g f fun x => (h x).ge)
lemma sing (i : Fin n) (c : Cf n → Space) (hc : Continuous c) (e : ∀ x, c (update x i 0)=c x) :
    (∀ᵐ x : Cf n, x i≠c x) ∧ ∀ {v : Space → ℝ} {F : Cf n → ℝ}, LocallyIntegrable v → BC F → Integrable fun x => v (x i-c x)*F x := by
  obtain _|n := n
  --> i : Fin 0;  c : Cf 0 → Space;  e : ∀ (x : Fin 0 → Space), c (update x i 0) = c x
  --> ⊢ (∀ᵐ (x : Cf 0), x i ≠ c x) ∧ ∀ {v : Space → ℝ} {F : Cf 0 → ℝ}, …
  · exact i.elim0
  --> i : Fin (n + 1);  c : Cf (n + 1) → Space;  e : ∀ (x : Fin (n + 1) → Space), c (update x i 0) = c x
  --> ⊢ (∀ᵐ (x : Cf (n + 1)), x i ≠ c x) ∧ ∀ {v : Space → ℝ} {F : Cf (n + 1) → ℝ}, …
  have m0 := (MeasurePreserving.id (volume : Measure (Cf n))).skew_product (g:=fun z y => y-c (i.insertNth 0 z)) (μc:=volume) (μd:=volume) (Continuous.measurable (by fun_prop)) (.of_forall fun z => (measurePreserving_sub_right volume _).map_eq)
  --> m0 : MeasurePreserving (fun p => (id p.1, p.2 - c (i.insertNth 0 p.1))) (volume.prod volume) (volume.prod volume)
  have m : MeasurePreserving (fun x : Cf (n+1) => (i.removeNth x,x i-c x)) volume (volume.prod volume) := by
    convert m0.comp (Measure.measurePreserving_swap.comp (volume_preserving_piFinSuccAbove (fun _ => Space) i)) using 1
    --> ⊢ MeasureSpace.pi.toMeasurableSpace = MeasurableSpace.pi
    all_goals first | rfl | (funext x; simp [Fin.insertNthEquiv,e])
  constructor
  --> ⊢ ∀ᵐ (x : Cf (n + 1)), x i ≠ c x
  · exact ((Measure.quasiMeasurePreserving_snd.comp m.quasiMeasurePreserving).ae (Measure.ae_ne volume 0)).mono fun x h => sub_ne_zero.1 h
  --> ⊢ ∀ {v : Space → ℝ} {F : Cf (n + 1) → ℝ}, LocallyIntegrable v volume → BC F → Integrable (fun x => v (x i - c x) * F x) volume
  intro v F hv hF
  --> v : Space → ℝ;  F : Cf (n + 1) → ℝ;  hv : LocallyIntegrable v volume;  hF : BC F
  have k1 := hF.c.image (f:=fun x : Cf (n+1) => i.removeNth x) (by unfold Fin.removeNth; /-> ⊢ Continuous fun x i_1 => x (i.succAbove i_1) -/ fun_prop)
  --> k1 : IsCompact ((fun x => i.removeNth x) '' tsupport F)
  have k2 := hF.c.image (f:=fun x : Cf (n+1) => x i-c x) (by fun_prop)
  --> k2 : IsCompact ((fun x => x i - c x) '' tsupport F)
  have a := (((locallyIntegrable_const (μ:=volume) (1:ℝ)).integrableOn_isCompact k1).integrable_indicator k1.measurableSet).mul_prod ((hv.integrableOn_isCompact k2).integrable_indicator k2.measurableSet)
  --> a : Integrable (fun z => ((fun x => i.removeNth x) '' tsupport F).indicator (fun x => 1) z.1 * ((fun x => x i - c x) '' tsupport F).indicator v z.2) (volume.prod volume)
  refine ((m.integrable_comp_of_integrable a).mul_bdd hF.m.aestronglyMeasurable (.of_forall hF.b.choose_spec)).congr (.of_forall fun x => ?_)
  --> x : Cf (n + 1)
  --> ⊢ (fun x => ((fun z => ((fun x => i.removeNth x) '' tsupport F).indicator (fun x => 1) z.1 * ((fun x => x i - c x) '' tsupport F).indicator v z.2) ∘ fun x => (i.removeNth x, x i - c x)) x * F x) x = (fun x => v (x i - c x) * F x) x
  by_cases z : F x=0
  --> z : F x = 0
  · simp [z]
  --> z : ¬F x = 0
  have := subset_tsupport F z
  --> this : x ∈ tsupport F
  simp only [comp]; /-> ⊢ … (fun x => 1) (i.removeNth x) * … v (x i - c x) * F x = v (x i - c x) * F x -/ rw [indicator_of_mem (by exact ⟨x,this,rfl⟩),indicator_of_mem (by exact ⟨x,this,rfl⟩),one_mul]
lemma sing1 (i : Fin n) (c : Space) {v : Space → ℝ} {F : Cf n → ℝ} (h : LocallyIntegrable v) (k : BC F) : Integrable fun x => v (x i-c)*F x := (sing i (fun _ => c) continuous_const fun _ => rfl).2 h k
lemma Cli : LocallyIntegrable fun x : Space => 1/‖x‖ :=
  locallyIntegrable_of_norm_le_rpow (C:=1) (α:=1) (by simp) (by norm_num) (.of_forall fun x => by simp [Real.rpow_neg_one]) (Measurable.aestronglyMeasurable (by fun_prop))
lemma sing2 (i j : Fin n) {F : Cf n → ℝ} (k : BC F) : Integrable fun x => 1/‖x i-x j‖*F x := by
  by_cases h : j=i
  --> h : j = i
  · simp [h]
  --> h : ¬j = i
  exact (sing i (· j) (by fun_prop) (by simp [h])).2 Cli k
lemma aeinj : ∀ᵐ x : Cf n, ∀ i j, i≠j → x i≠x j := by
  simp only [ae_all_iff]; exact fun i j h => (sing i (· j) (by fun_prop) (by simp [h.symm])).1
lemma BC.up {F : Cf n → ℝ} (h : BC F) (x i) : BC fun y => F (update x i y) :=
  ⟨h.m.comp (measurable_update x),h.b.imp fun _ h _ => h _,h.c.comp_isClosedEmbedding (isClosedEmbedding_update x i)⟩
def pr (f : Space → ℝ) (F : Cf n → ℝ) (i : Fin n) (x : Cf n) := f (x i)*∫ y, f y*F (update x i y)
lemma pru (f) (F : Cf n → ℝ) (i x y) : pr f F i (update x i y)=(∫ y, f y*F (update x i y))*f y := by simp [pr,mul_comm]
lemma prb {f} {F : Cf n → ℝ} (h : BC f) (k : BC F) (i) : BC (pr f F i) := by
  obtain ⟨C,c⟩ := h.b
  --> C : ℝ;  c : ∀ (x : Space), ‖f x‖ ≤ C
  obtain ⟨D,d⟩ := k.b
  --> D : ℝ;  d : ∀ (x : Cf n), ‖F x‖ ≤ D
  have a := h.m
  --> a : Measurable f
  have b := k.m
  --> b : Measurable F
  refine ⟨.mul (by fun_prop) (StronglyMeasurable.integral_prod_right' (f:=fun p : Cf n×Space => f p.2*F (update p.1 i p.2)) (Measurable.stronglyMeasurable (by fun_prop))).measurable,⟨_,fun x => norm_mul_le_of_le (c _) (norm_integral_le_of_norm_le (h.int.norm.mul_const D) (.of_forall fun y => norm_mul_le_of_le le_rfl (d _)))⟩,?_⟩
  --> ⊢ HasCompactSupport (pr f F i)
  refine .intro ((IsCompact.prod k.c h.c).image (f:=fun p => update p.1 i p.2) (by fun_prop)) fun x hx => ?_
  --> x : Cf n;  hx : x ∉ (fun p => update p.1 i p.2) '' tsupport F ×ˢ tsupport f  ⊢ pr f F i x = 0
  by_cases z : f (x i)=0
  --> z : f (x i) = 0
  · simp [pr,z]
  --> z : ¬f (x i) = 0
  have this (y) : F (update x i y)=0 := by
    by_contra w; /-> w : ¬F (update x i y) = 0  ⊢ False -/ exact hx ⟨(update x i y,x i),⟨subset_tsupport _ w,subset_tsupport _ z⟩,by simp⟩
  simp [pr,this]
lemma prs (f) (F : Cf n → ℝ) (i x) : ∫ y, pr f F i (update x i y)*F (update x i y)=(∫ y, f y*F (update x i y))^2 := by simp only [pru,mul_assoc,integral_const_mul,sq]
lemma pauli {f up} {F : Cf n → ℝ} (h : BC f) (k : BC F) (p : Pauli up F) (o : HI volume (fun x => F x^2) 1) : ∑ i, ∫ x, pr f F i x*F x ≤ 2*∫ y, f y*f y := by
  have b := prb h k
  --> b : ∀ (i : Fin n), BC (pr f F i)
  have N0 : 0 ≤ ∫ y, f y*f y := integral_nonneg fun _ => mul_self_nonneg _
  have D (i) : ∫ x, pr f F i x*pr f F i x=(∫ y, f y*f y)*∫ x, pr f F i x*F x := by
    rw [← integral_const_mul]
    --> ⊢ ∫ (x : Cf n), pr f F i x * pr f F i x = ∫ (a : Cf n), (∫ (y : Space), f y * f y) * (pr f F i a * F a)
    refine sliceq i ((b i).mul (b i)).int (((b i).mul k).int.const_mul _) fun x => ?_
    --> x : Fin n → Space
    --> ⊢ ∫ (y : Space), pr f F i (update x i y) * pr f F i (update x i y) = ∫ (y : Space), (∫ (y : Space), f y * f y) * (pr f F i (update x i y) * F (update x i y))
    rw [integral_const_mul,prs]; simp only [pru,mul_mul_mul_comm _ (f _),integral_const_mul]; /-> ⊢ ((∫ (y : Space), f y * F (update x i y)) * ∫ (y : Space), f y * F (update x i y)) * ∫ (a : Space), f a * f a = (∫ (y : Space), f y * f y) * (∫ (y : Space), f y * F (update x i y)) ^ 2 -/ ring
  have O (i j : Fin n) (ne : i≠j) (s : i.1<up ↔ j.1<up) : ∫ x, pr f F i x*pr f F j x=0 := by
    refine (sliceq (G:=fun _ => 0) i ((b i).mul (b j)).int (integrable_zero _ _ _) fun x => ?_).trans (by simp)
    --> x : Fin n → Space
    --> ⊢ ∫ (y : Space), pr f F i (update x i y) * pr f F j (update x i y) = ∫ (y : Space), 0
    let g := fun y z => f y*f z*F (update (update x i y) j z)
    have km := k.m
    --> km : Measurable F
    have I : Integrable (uncurry g) (volume.prod volume) := (h.int.mul_prod h.int).mul_bdd (Measurable.aestronglyMeasurable (by fun_prop)) (.of_forall fun _ => k.b.choose_spec _)
    have A (y z) : g y z= -g z y := by
      have := p i j ne s (update (update x i z) j y)
      --> this : F (update (update x i z) j y ∘ ⇑(Equiv.swap i j)) = -F (update (update x i z) j y)
      rw [show update (update x i z) j y ∘ Equiv.swap i j=update (update x i y) j z by funext t; simp only [comp,update_apply,Equiv.swap_apply_def]; grind] at this
      --> this : F (update (update x i y) j z) = -F (update (update x i z) j y)
      simp only [g,this]; /-> ⊢ f y * f z * -F (update (update x i z) j y) = -(f z * f y * F (update (update x i z) j y)) -/ ring
    have S := integral_integral_swap I
    --> S : ∫ (x : Space) (y : Space), g x y = ∫ (y : Space) (x : Space), g x y
    conv_rhs at S => enter [2,z,2,y]; rw [A]
    --> S : ∫ (x : Space) (y : Space), g x y = ∫ (z : Space) (y : Space), -g z y
    simp only [integral_neg] at S
    --> S : ∫ (x : Space) (y : Space), g x y = -∫ (x : Space) (y : Space), g x y
    have Z : ∫ y, ∫ z, g y z=0 := by linarith
    simp only [g,mul_assoc,integral_const_mul] at Z
    --> Z : ∫ (y : Space), f y * ∫ (a : Space), f a * F (update (update x i y) j a) = 0
    simp only [pru,mul_assoc,integral_const_mul]
    --> ⊢ (∫ (y : Space), f y * F (update x i y)) * ∫ (a : Space), f a * pr f F j (update x i a) = ∫ (y : Space), 0
    simp only [pr,update_of_ne ne.symm]
    --> ⊢ … * ∫ (a : Space), f a * (f (x j) * ∫ (y : Space), f y * F (update (update x i a) j y)) = ∫ (y : Space), 0
    conv_lhs => enter [2,2,y]; rw [mul_left_comm]
    --> ⊢ … * ∫ (y : Space), f (x j) * (f y * ∫ (y_1 : Space), f y_1 * F (update (update x i y) j y_1)) = ∫ (y : Space), 0
    simp [integral_const_mul,Z]
  rcases N0.eq_or_lt with z|z
  --> z : 0 = ∫ (y : Space), f y * f y
  · have := (integral_eq_zero_iff_of_nonneg (fun y => mul_self_nonneg (f y)) (h.mul h).int).1 z.symm
    --> this : (fun y => f y * f y) =ᵐ[volume] 0
    have this (i x) : ∫ y, f y*F (update x i y)=0 := integral_eq_zero_of_ae (this.mono fun y h => by simp at h; /-> i : Fin n;  x : Fin n → Space;  y : Space;  h : f y = 0  ⊢ (fun y => f y * F (update x i y)) y = 0 y -/ simp [h])
    simp [pr,this,← z]
  --> z : 0 < ∫ (y : Space), f y * f y
  generalize ∫ y, f y*f y=N at *
  --> N : ℝ;  N0 : 0 ≤ N
  --> D : ∀ (i : Fin n), ∫ (x : Cf n), pr f F i x * pr f F i x = N * ∫ (x : Cf n), pr f F i x * F x
  --> z : 0 < N  ⊢ ∑ i, ∫ (x : Cf n), pr f F i x * F x ≤ 2 * N
  have B (P : Fin n → Prop) [DecidablePred P] (s : ∀ i j, P i → P j → (i.1<up ↔ j.1<up)) : ∑ i : {i // P i}, ∫ x, pr f F i x*F x ≤ N := by
    have := bessel o (fun i : {i // P i} => ((hi ((b i).mul k).int).mul N⁻¹).cg (fun x => (mul_assoc _ _ _).symm) rfl) fun i j => ((hi ((b i).mul (b j)).int).mul (N⁻¹^2)).cg (fun x => by ring) (by
      --> i j : { i // P i }
      --> ⊢ N⁻¹ ^ 2 * ∫ (x : Cf n), pr f F (↑i) x * pr f F (↑j) x = if i = j then N⁻¹ * ∫ (x : Cf n), pr f F (↑i) x * F x else 0
      split_ifs with e
      --> e : i = j
      --> ⊢ N⁻¹ ^ 2 * ∫ (x : Cf n), pr f F (↑i) x * pr f F (↑j) x = N⁻¹ * ∫ (x : Cf n), pr f F (↑i) x * F x
      · rw [e,D]; /-> ⊢ N⁻¹ ^ 2 * (N * ∫ (x : Cf n), pr f F (↑j) x * F x) = N⁻¹ * ∫ (x : Cf n), pr f F (↑j) x * F x -/ field_simp
      --> e : ¬i = j  ⊢ N⁻¹ ^ 2 * ∫ (x : Cf n), pr f F (↑i) x * pr f F (↑j) x = 0
      · rw [O _ _ (fun h => e (Subtype.ext h)) (s _ _ i.2 j.2),mul_zero])
    --> this : ∑ i, N⁻¹ * ∫ (x : Cf n), pr f F (↑i) x * F x ≤ 1
    rwa [← Finset.mul_sum,inv_mul_le_iff₀ z,mul_one] at this
  rw [← Fintype.sum_subtype_add_sum_subtype (fun i : Fin n => i.1<up),two_mul]
  --> ⊢ (∑ i, ∫ (x : Cf n), pr f F (↑i) x * F x) + ∑ i, ∫ (x : Cf n), pr f F (↑i) x * F x ≤ N + N
  exact add_le_add (B _ (by tauto)) (B _ (by tauto))
lemma half (f : Fin n → Fin n → ℝ) (s : ∀ i j, f i j=f j i) (d : ∀ i, f i i=0) : ∑ i, ∑ j∈Finset.Iio i, f i j=1/2*∑ i, ∑ j, f i j := …  -- left out, as it's much like another proof
def rep (x : Cf n) := ∑ i, ∑ j, 1/‖x i-x j‖
lemma nrep (x : Cf n) : nuclearRepulsion (List.ofFn fun i => (18,x i))=162*rep x := by
  induction n with
  --> x : Cf 0
  | zero => simp [nuclearRepulsion,rep]
  | succ n ih =>
    --> ih : ∀ (x : Cf n), nuclearRepulsion (List.ofFn fun i => (18, x i)) = 162 * rep x;  x : Cf (n + 1)
    rw [List.ofFn_succ,nuclearRepulsion,ih]
    --> ⊢ ((List.map (fun m => (18, x 0).1 * m.1 / ‖(18, x 0).2 - m.2‖) (List.ofFn fun i => (18, x i.succ))).sum + 162 * rep fun i => x i.succ) = 162 * rep x
    simp [rep,List.sum_ofFn,Fin.sum_univ_succ,Finset.sum_add_distrib,norm_sub_rev (x 0),div_eq_mul_inv,← Finset.mul_sum]; /-> ⊢ 18 * 18 * ∑ i, ‖x i.succ - x 0‖⁻¹ + 162 * ∑ x_1, ∑ x_2, ‖x x_1.succ - x x_2.succ‖⁻¹ = 162 * (∑ i, ‖x i.succ - x 0‖⁻¹ + (∑ i, ‖x i.succ - x 0‖⁻¹ + ∑ x_1, ∑ x_2, ‖x x_1.succ - x x_2.succ‖⁻¹)) -/ ring
end
def RR : Cf 13 := ![!₂[0,0,0],!₂[-6.04,0,-3.733],!₂[0,3.733,-6.04],!₂[0,-3.733,6.04],!₂[6.04,0,3.733],!₂[0,3.733,6.04],!₂[-3.733,6.04,0],!₂[3.733,-6.04,0],!₂[0,-3.733,-6.04],!₂[6.04,0,-3.733],!₂[3.733,6.04,0],!₂[-3.733,-6.04,0],!₂[-6.04,0,3.733]]
lemma far {A B} (h : A≠B) : 7.1001 ≤ ‖RR A-RR B‖ := by
  apply le_of_sq_le_sq _ (norm_nonneg _); rw [nsq]; simp only [PiLp.sub_apply]
  --> ⊢ 7.1001 ^ 2 ≤ ((RR A).ofLp 0 - (RR B).ofLp 0) ^ 2 + ((RR A).ofLp 1 - (RR B).ofLp 1) ^ 2 + ((RR A).ofLp 2 - (RR B).ofLp 2) ^ 2
  revert A B
  --> ⊢ ∀ {A B : Fin 13}, A ≠ B → …
  simp only [Fin.forall_fin_succ,RR,Matrix.cons_val_zero,Matrix.cons_val_succ,Matrix.cons_val]
  norm_num
lemma far2 {A B} (h : A≠B) (x) : 7.1001 ≤ ‖x-RR A‖+‖x-RR B‖ := (far h).trans (by simpa [dist_eq_norm] using dist_triangle_left (RR A) (RR B) x)
lemma pot {n up} (x : Cf n) : (molecule n up nuclei).potential x=1/2*rep x-18*∑ i, ∑ A, 1/‖x i-RR A‖+162*rep RR := by
  have : nuclei=List.ofFn fun i => (18,RR i) := rfl
  simp only [molecule]; rw [this,nrep,coulomb,Finset.sum_sub_distrib,half _ (by simp [norm_sub_rev]) (by simp)]
  --> ⊢ 1 / 2 * ∑ i, ∑ j, 1 / ‖x i - x j‖ - ∑ x_1, (List.map (fun n => n.1 / ‖x x_1 - n.2‖) (List.ofFn fun i => (18, RR i))).sum + 162 * rep RR = …
  simp only [List.map_ofFn,List.sum_ofFn,comp,rep,Finset.mul_sum,mul_one_div]
lemma BC.sh {f : Space → ℝ} (h : BC f) (c) : BC fun x => f (x-c) := ⟨h.m.comp (by fun_prop),h.b.imp fun _ h _ => h _,h.c.comp_homeomorph (Homeomorph.subRight c)⟩
lemma kini {f} (h : Sm f) (c : HasCompactSupport f) : Integrable (kin f) := (kinc h).integrable_of_hasCompactSupport ((c.fderiv ℝ).comp_left (g:=fun T : Space →L[ℝ] ℝ => ∑ k, T (ee k)^2/2) (by simp))
lemma oneb (H : LF) {f : Space → ℝ} (h : Sm f) (c : HasCompactSupport f) : ∃ E, HI volume (fun x => kin f x+∑ A, UU (x-RR A)*f x^2) E ∧ 0 ≤ E+∑ A, ∑ m, ∑ k : Fin 3, ka⁻¹*(∫ x, FF m k (x-RR A)*f x)^2 := by
  have this (A) : ∃ E, HI volume (fun x => (if ‖x-RR A‖ ≤ 3.55 then kin f x else 0)+UU (x-RR A)*f x^2) E ∧ 0 ≤ E+∑ m, ∑ k : Fin 3, ka⁻¹*(∫ x, FF m k (x-RR A)*f x)^2 := by
    obtain ⟨E,a,b⟩ := ballb H (f:=fun x => f (x+RR A)) (by fun_prop) (c.comp_homeomorph (Homeomorph.addRight _))
    --> E : ℝ;  a : HI volume (fun x => cut (kin fun x => f (x + RR A)) x + UU x * f (x + RR A) ^ 2) E
    --> b : 0 ≤ E + ∑ m, ∑ k, ka⁻¹ * (∫ (x : Space), FF m (↑k) x * f (x + RR A)) ^ 2
    refine ⟨E,HI.cg ⟨a.1.comp_sub_right (RR A),(integral_sub_right_eq_self _ (RR A)).trans a.2⟩ (fun x => by simp [cute,kin,fderiv_comp_add_right]) rfl,?_⟩
    --> ⊢ 0 ≤ E + ∑ m, ∑ k, ka⁻¹ * (∫ (x : Space), FF m (↑k) (x - RR A) * f x) ^ 2
    have this (m k) := integral_sub_right_eq_self (μ:=volume) (fun x => FF m k x*f (x+RR A)) (RR A)
    --> this : ∀ (m : Fin 4) (k : ℕ), ∫ (x : Space), FF m k (x - RR A) * f (x - RR A + RR A) = ∫ (x : Space), FF m k x * f (x + RR A)
    simp only [sub_add_cancel] at this; /-> this : ∀ (m : Fin 4) (k : ℕ), ∫ (x : Space), FF m k (x - RR A) * f x = ∫ (x : Space), FF m k x * f (x + RR A) -/ simpa only [this] using b
  choose E a b using this
  --> E : Fin 13 → ℝ
  --> a : ∀ (A : Fin 13), HI volume (fun x => (if ‖x - RR A‖ ≤ 3.55 then kin f x else 0) + UU (x - RR A) * f x ^ 2) (E A)
  --> b : ∀ (A : Fin 13), 0 ≤ E A + ∑ m, ∑ k, ka⁻¹ * (∫ (x : Space), FF m (↑k) (x - RR A) * f x) ^ 2
  have I : Integrable fun x => kin f x+∑ A, UU (x-RR A)*f x^2 := (kini h c).add (integrable_finset_sum _ fun A _ =>
    ((a A).1.sub ((kini h c).indicator (measurableSet_closedBall (x:=RR A) (ε:=3.55)))).congr (.of_forall fun x => by simp [indicator,dist_eq_norm]))
  refine ⟨_,hi I,?_⟩
  --> ⊢ 0 ≤ (∫ (x : Space), …) + …
  have L := (HI.all a).le (hi I) fun x => by
    --> x : Space  ⊢ ∑ i, ((if ‖x - RR i‖ ≤ 3.55 then kin f x else 0) + UU (x - RR i) * f x ^ 2) ≤ …
    rw [Finset.sum_add_distrib,add_le_add_iff_right]
    --> ⊢ (∑ x_1, if ‖x - RR x_1‖ ≤ 3.55 then kin f x else 0) ≤ kin f x
    by_cases e : ∃ A, ‖x-RR A‖ ≤ 3.55
    --> e : ∃ A, ‖x - RR A‖ ≤ 3.55
    · obtain ⟨A,e⟩ := e
      --> A : Fin 13;  e : ‖x - RR A‖ ≤ 3.55
      rw [Fintype.sum_eq_single A fun B n => if_neg (by linarith [far2 n x]),if_pos e]
    --> e : ¬∃ A, ‖x - RR A‖ ≤ 3.55
    · simp only [not_exists.1 e _,if_false,Finset.sum_const_zero,kin]; /-> ⊢ 0 ≤ ∑ k, (fderiv ℝ f x) (ee k) ^ 2 / 2 -/ positivity
  --> L : ∑ i, E i ≤ ∫ (x : Space), kin f x + ∑ A, UU (x - RR A) * f x ^ 2
  have S := Finset.sum_nonneg fun m (_ : m∈Finset.univ) => b m
  --> S : 0 ≤ ∑ i, (E i + ∑ m, ∑ k, ka⁻¹ * (∫ (x : Space), FF m (↑k) (x - RR i) * f x) ^ 2)
  rw [Finset.sum_add_distrib] at S; /-> S : 0 ≤ ∑ x, E x + ∑ x, ∑ m, ∑ k, ka⁻¹ * (∫ (x_1 : Space), FF m (↑k) (x_1 - RR x) * f x_1) ^ 2 -/ linarith
lemma manyb (H : LF) {n up} {F : Cf n → ℝ} (s : Sm F) (c : HasCompactSupport F) (p : Pauli up F) (o : HI volume (fun x => F x^2) 1) :
    Integrable (kinetic (fun _ => 1) F) ∧ ∃ E, HI volume (fun x => kinetic (fun _ => 1) F x+(∑ i, ∑ A, UU (x i-RR A))*F x^2) E ∧ 0 ≤ E+26*∑ k∈Finset.range 3, (nf 0 k+3*nf 1 k) := by
  have b := bc s.continuous c
  --> b : BC F
  have b2 : BC fun x => F x^2 := by simpa only [sq] using b.mul b
  let T := fun i x => ∑ k, fderiv ℝ F x (Pi.single i (ee k))^2/2
  have cd := s.continuous_fderiv (by simp)
  --> cd : Continuous (fderiv ℝ F)
  have Ti (i) : Integrable (T i) := Continuous.integrable_of_hasCompactSupport (by fun_prop) ((c.fderiv ℝ).comp_left (g:=fun T : Cf n →L[ℝ] ℝ => ∑ k, T (Pi.single i (ee k))^2/2) (by simp))
  have Te : kinetic (fun _ => 1) F=fun x => ∑ i, T i x := by ext; /-> x✝ : Fin n → Space  ⊢ kinetic (fun x => 1) F x✝ = ∑ i, T i x✝ -/ simp [kinetic,T,ee]
  --> Te : kinetic (fun x => 1) F = fun x => ∑ i, T i x
  have Tu (i x y) : T i (update x i y)=kin (fun y => F (update x i y)) y := by
    have := ((s.differentiable (by simp) _).hasFDerivAt.comp y (hasFDerivAt_update (𝕜:=ℝ) x (i:=i) y)).fderiv
    --> this : fderiv ℝ (F ∘ update x i) y = fderiv ℝ F (update x i y) ∘SL ContinuousLinearMap.pi (Pi.single i (ContinuousLinearMap.id ℝ Space))
    simp only [comp_def] at this
    --> this : fderiv ℝ (fun x_1 => F (update x i x_1)) y = …
    simp only [T,kin,this,ContinuousLinearMap.comp_apply]
    --> ⊢ ∑ k, (fderiv ℝ F (update x i y)) (Pi.single i (ee k)) ^ 2 / 2 = ∑ x_1, (fderiv ℝ F (update x i y)) ((ContinuousLinearMap.pi (Pi.single i (ContinuousLinearMap.id ℝ Space))) (ee x_1)) ^ 2 / 2
    refine Finset.sum_congr rfl fun k _ => ?_
    --> k : Fin 3;  x✝ : k ∈ Finset.univ  ⊢ … = (fderiv ℝ F (update x i y)) (… (ee k)) ^ 2 / 2
    congr 3; funext j; by_cases h : j=i
    --> j : Fin n;  h : j = i
    --> ⊢ Pi.single i (ee k) j = (ContinuousLinearMap.pi (Pi.single i (ContinuousLinearMap.id ℝ Space))) (ee k) j
    · subst h; /-> this : fderiv ℝ (fun x_1 => F (update x j x_1)) y = fderiv ℝ F (update x j y) ∘SL ContinuousLinearMap.pi (Pi.single j (ContinuousLinearMap.id ℝ Space))  ⊢ Pi.single j (ee k) j = (ContinuousLinearMap.pi (Pi.single j (ContinuousLinearMap.id ℝ Space))) (ee k) j -/ simp
    --> j : Fin n;  h : ¬j = i
    --> ⊢ Pi.single i (ee k) j = (ContinuousLinearMap.pi (Pi.single i (ContinuousLinearMap.id ℝ Space))) (ee k) j
    · simp [h]
  have I (i) := (hi (Ti i)).add (HI.all fun A => hi (sing1 i (RR A) Uli b2))
  --> I : ∀ (i : Fin n), HI volume (fun x => T i x + ∑ i_1, UU (x i - RR i_1) * F x ^ 2) ((∫ (x : Cf n), T i x) + ∑ i_1, ∫ (x : Cf n), UU (x i - RR i_1) * F x ^ 2)
  have fb (A m) (k : Fin 3) := (Fbc H m k).sh (RR A)
  --> fb : ∀ (A : Fin 13) (m : Fin 4) (k : Fin 3), BC fun x => FF m (↑k) (x - RR A)
  have J (i) := (I i).add (HI.all fun A => HI.all fun m => HI.all fun k => (hi ((prb (fb A m k) b i).mul b).int).mul ka⁻¹)
  --> J : ∀ (i : Fin n), HI volume (fun x => T i x + ∑ i_1, UU (x i - RR i_1) * F x ^ 2 + ∑ i_1, ∑ i_2, ∑ i_3, ka⁻¹ * (pr (fun x => FF i_2 (↑i_3) (x - RR i_1)) F i x * F x)) (((∫ (x : Cf n), T i x) + ∑ i_1, ∫ (x : Cf n), UU (x i - RR i_1) * F x ^ 2) + ∑ i_1, ∑ i_2, ∑ i_3, ka⁻¹ * ∫ (x : Cf n), pr (fun x => FF i_2 (↑i_3) (x - RR i_1)) F i x * F x)
  have K (i) := (slice (F:=fun _ => 0) i (integrable_zero _ _ _) (J i).1 fun x => by
    --> i : Fin n;  x : Fin n → Space
    --> ⊢ ∫ (y : Space), 0 ≤ ∫ (y : Space), T i (update x i y) + ∑ i_1, UU (update x i y i - RR i_1) * F (update x i y) ^ 2 + ∑ i_1, ∑ i_2, ∑ i_3, ka⁻¹ * (pr (fun x => FF i_2 (↑i_3) (x - RR i_1)) F i (update x i y) * F (update x i y))
    obtain ⟨E,e,l⟩ := oneb H (f:=fun y => F (update x i y)) (s.comp (contDiff_update _ x i)) (b.up x i).c
    --> E : ℝ
    --> e : HI volume (fun x_1 => kin (fun y => F (update x i y)) x_1 + ∑ A, UU (x_1 - RR A) * F (update x i x_1) ^ 2) E
    --> l : 0 ≤ E + ∑ A, ∑ m, ∑ k, ka⁻¹ * (∫ (x_1 : Space), FF m (↑k) (x_1 - RR A) * F (update x i x_1)) ^ 2
    simp only [Tu,update_self,integral_zero]
    --> ⊢ 0 ≤ ∫ (y : Space), kin (fun y => F (update x i y)) y + ∑ x_1, UU (y - RR x_1) * F (update x i y) ^ 2 + …
    rw [(e.add (HI.all fun A => HI.all fun m => HI.all fun k => (hi (((prb (fb A m k) b i).mul b).up x i).int).mul ka⁻¹)).2]
    --> ⊢ 0 ≤ E + ∑ i_1, ∑ i_2, ∑ i_3, ka⁻¹ * ∫ (x_1 : Space), pr … F i (update x i x_1) * F (update x i x_1)
    simpa only [prs] using l).trans (J i).2.le
  --> K : ∀ (i : Fin n), ∫ (x : Cf n), 0 ≤ ((∫ (x : Cf n), T i x) + ∑ i_1, ∫ (x : Cf n), UU (x i - RR i_1) * F x ^ 2) + ∑ i_1, ∑ i_2, ∑ i_3, ka⁻¹ * ∫ (x : Cf n), pr (fun x => FF i_2 (↑i_3) (x - RR i_1)) F i x * F x
  rw [Te]
  --> ⊢ Integrable (fun x => ∑ i, T i x) volume ∧ ∃ E, HI volume (fun x => (fun x => ∑ i, T i x) x + …) E ∧ …
  refine ⟨integrable_finset_sum _ fun i _ => Ti i,_,(HI.all I).cg (fun x => by simp only [Finset.sum_add_distrib,Finset.sum_mul]) rfl,?_⟩
  --> ⊢ 0 ≤ ∑ i, ((∫ (x : Cf n), T i x) + ∑ i_1, ∫ (x : Cf n), UU (x i - RR i_1) * F x ^ 2) + …
  simp only [integral_zero] at K
  --> K : ∀ (i : Fin n), 0 ≤ …
  refine (Finset.sum_nonneg fun i (_ : i∈Finset.univ) => K i).trans ?_
  --> ⊢ ∑ i, (… + ∑ i_1, ∑ i_2, ∑ i_3, ka⁻¹ * ∫ (x : Cf n), pr (fun x => FF i_2 (↑i_3) (x - RR i_1)) F i x * F x) ≤ ∑ i, ((∫ (x : Cf n), T i x) + ∑ i_1, ∫ (x : Cf n), UU (x i - RR i_1) * F x ^ 2) + …
  rw [Finset.sum_add_distrib,add_le_add_iff_left,Finset.sum_comm]
  --> ⊢ ∑ y, ∑ x, ∑ i, ∑ i_1, ka⁻¹ * ∫ (x_1 : Cf n), pr (fun x => FF i (↑i_1) (x - RR y)) F x x_1 * F x_1 ≤ …
  trans ∑ A : Fin 13, ∑ m, ∑ k : Fin 3, 2*nf (ll m) k
  --> ⊢ … ≤ ∑ A, ∑ m, ∑ k, 2 * nf (ll m) ↑k
  · refine Finset.sum_le_sum fun A _ => ?_
    --> A : Fin 13;  x✝ : A ∈ Finset.univ
    --> ⊢ ∑ x, ∑ i, ∑ i_1, ka⁻¹ * ∫ (x_1 : Cf n), pr (fun x => FF i (↑i_1) (x - RR A)) F x x_1 * F x_1 ≤ ∑ m, ∑ k, 2 * nf (ll m) ↑k
    rw [Finset.sum_comm]; refine Finset.sum_le_sum fun m _ => ?_
    --> m : Fin 4;  x✝ : m ∈ Finset.univ
    --> ⊢ ∑ x, ∑ i, ka⁻¹ * ∫ (x_1 : Cf n), pr (fun x => FF m (↑i) (x - RR A)) F x x_1 * F x_1 ≤ ∑ k, 2 * nf (ll m) ↑k
    rw [Finset.sum_comm]; refine Finset.sum_le_sum fun k _ => ?_
    --> k : Fin 3;  x✝ : k ∈ Finset.univ
    --> ⊢ ∑ x, ka⁻¹ * ∫ (x_1 : Cf n), pr (fun x => FF m (↑k) (x - RR A)) F x x_1 * F x_1 ≤ 2 * nf (ll m) ↑k
    rw [← Finset.mul_sum,inv_mul_le_iff₀ ka_pos]
    --> ⊢ ∑ i, ∫ (x : Cf n), pr (fun x => FF m (↑k) (x - RR A)) F i x * F x ≤ ka * (2 * nf (ll m) ↑k)
    refine (pauli (fb A m k) b p o).trans_eq ?_
    --> ⊢ 2 * ∫ (y : Space), FF m (↑k) (y - RR A) * FF m (↑k) (y - RR A) = ka * (2 * nf (ll m) ↑k)
    rw [integral_sub_right_eq_self (fun y => FF m k y*FF m k y),Fn H]; /-> ⊢ 2 * (ka * nf (ll m) ↑k) = ka * (2 * nf (ll m) ↑k) -/ ring
  --> ⊢ ∑ A, ∑ m, ∑ k, 2 * nf (ll m) ↑k ≤ 26 * ∑ k ∈ Finset.range 3, (nf 0 k + 3 * nf 1 k)
  · generalize nf=g; simp [Fin.sum_univ_four,Fin.sum_univ_three,Finset.sum_range_succ,ll]; /-> g : ℕ → ℕ → ℝ  ⊢ 13 * (2 * g 0 0) + 13 * (2 * g 0 1) + 13 * (2 * g 0 2) + (13 * (2 * g 1 0) + 13 * (2 * g 1 1) + 13 * (2 * g 1 2)) + (13 * (2 * g 1 0) + 13 * (2 * g 1 1) + 13 * (2 * g 1 2)) + (13 * (2 * g 1 0) + 13 * (2 * g 1 1) + 13 * (2 * g 1 2)) ≤ 26 * (g 0 0 + 3 * g 1 0 + (g 0 1 + 3 * g 1 1) + (g 0 2 + 3 * g 1 2)) -/ linarith
end
noncomputable section
open MeasureTheory Set Filter Topology Metric
open scoped ENNReal
set_option maxHeartbeats 1000000
open Numerics Function
lemma mix {X Y : Type} [MeasurableSpace X] [MeasurableSpace Y] {μ : Measure X} {ν : Measure Y} [SFinite μ] [SFinite ν] {K : X → Y → ℝ} {k : X → ℝ} (h : ∀ᵐ x ∂μ, HI ν (K x) (k x)) (m : Measurable (uncurry K)) (p : ∀ x y, 0 ≤ K x y) (i : Integrable k μ) : HI (μ.prod ν) (fun p => K p.1 p.2) (∫ x, k x ∂μ) := by
  have I : Integrable (fun p : X×Y => K p.1 p.2) (μ.prod ν) := (integrable_prod_iff m.aestronglyMeasurable).2 ⟨h.mono fun _ h => h.1,i.congr (h.mono fun x h => by simp [abs_of_nonneg (p _ _),h.2])⟩
  exact ⟨I,(integral_prod _ I).trans (integral_congr_ae (h.mono fun _ h => h.2))⟩
lemma HI.right {X Y : Type} [MeasurableSpace X] [MeasurableSpace Y] {μ : Measure X} {ν : Measure Y} [SFinite μ] [SFinite ν] {f a} (h : HI (μ.prod ν) f a) : HI ν (fun y => ∫ x, f (x,y) ∂μ) a := ⟨h.1.integral_prod_right,(integral_prod_symm _ h.1).symm.trans h.2⟩
def WW (x : Space) (a s : ℝ) := ∫ w, 1/max ‖x-a • w.1‖ s ∂sg
lemma Wi (x : Space) (a : ℝ) {s} (h : 0<s) : Integrable (fun w => 1/max ‖x-a • w.1‖ s) sg := ci (continuous_const.div (by fun_prop) fun _ => by positivity)
lemma Wp (x y : Space) (a : ℝ) {s} (h : 0<s) : HI (sg.prod sg) (fun p => 1/‖(x+a • p.1.1)-(y+s • p.2.1)‖) (WW (y-x) a s) := by
  refine mix (K:=fun v w : Sp => 1/‖(x+a • v.1)-(y+s • w.1)‖) (.of_forall fun v => (newton (x+a • v.1-y) h).cg (by simp [sub_sub]) (by rw [norm_sub_rev,sub_sub])) (by fun_prop) (fun _ _ => by positivity) (Wi _ _ h)
lemma Ws (x y : Space) {a s} (k : 0<a) (h : 0<s) : WW (y-x) a s=WW (x-y) s a := by
  rw [← (Wp x y a h).2,← (Wp y x s k).2,← integral_prod_swap]; /-> ⊢ ∫ (z : ↑Sp × ↑Sp), 1 / ‖x + a • ↑z.swap.1 - (y + s • ↑z.swap.2)‖ ∂sg.prod sg = ∫ (x_1 : ↑Sp × ↑Sp), (fun p => 1 / ‖y + s • ↑p.1 - (x + a • ↑p.2)‖) x_1 ∂sg.prod sg -/ simp [norm_sub_rev]
lemma gpd {I : Type} [Fintype I] (c : I → ℝ) (p : I → Sp → Space) (h : ∀ i, Continuous (p i)) {t : ℝ} (ht : 0<t) : 0 ≤ ∑ i, ∑ j, c i*c j*∫ w, Real.exp (-‖p i w.1-p j w.2‖^2*t) ∂sg.prod sg := by
  let C := ∫ z : Space, Real.exp (-(4*t)*‖z‖^2)
  have C0 : 0<C := by simp only [C]; rw [GaussianFourier.integral_rexp_neg_mul_sq_norm (by positivity)]; /-> ⊢ 0 < (Real.pi / (4 * t)) ^ (↑(Module.finrank ℝ Space) / 2) -/ positivity
  let g := fun x z : Space => Real.exp (-2*t*‖z-x‖^2)
  have G (x y) : HI volume (fun z => g x z*g y z) (Real.exp (-‖x-y‖^2*t)*C) := by
    have a : HI volume (fun z => Real.exp (-(4*t)*‖z-(1/2:ℝ) • (x+y)‖^2)) C := ⟨(Integrable.of_integral_ne_zero C0.ne').comp_sub_right _,integral_sub_right_eq_self (fun z : Space => Real.exp (-(4*t)*‖z‖^2)) _⟩
    refine (a.mul _).cg (fun z => ?_) rfl
    --> z : Space
    --> ⊢ Real.exp (-‖x - y‖ ^ 2 * t) * Real.exp (-(4 * t) * ‖z - (1 / 2) • (x + y)‖ ^ 2) = g x z * g y z
    simp only [g,← Real.exp_add,nsq]; congr 1; simp; ring
  have := (HI.all fun i => HI.all fun j => (mix (μ:=sg.prod sg) (.of_forall fun w => G (p i w.1) (p j w.2)) (Continuous.measurable (by fun_prop)) (fun _ _ => by positivity) (Continuous.integrable_of_hasCompactSupport (by fun_prop) (.of_compactSpace _))).right.mul (c i*c j)).pos fun z => by
    --> z : Space
    --> ⊢ 0 ≤ ∑ i, ∑ i_1, c i * c i_1 * ∫ (x : ↑Sp × ↑Sp), g (p i (x, z).1.1) (x, z).2 * g (p i_1 (x, z).1.2) (x, z).2 ∂sg.prod sg
    have this (i j) := integral_prod_mul (μ:=sg) (ν:=sg) (fun w => g (p i w) z) (fun w => g (p j w) z)
    --> this : ∀ (i j : I), ∫ (z_1 : ↑Sp × ↑Sp), g (p i z_1.1) z * g (p j z_1.2) z ∂sg.prod sg = (∫ (x : ↑Sp), g (p i x) z ∂sg) * ∫ (y : ↑Sp), g (p j y) z ∂sg
    simp only [this,mul_mul_mul_comm (c _) (c _),← Finset.sum_mul_sum]; /-> ⊢ 0 ≤ (∑ i, c i * ∫ (x : ↑Sp), g (p i x) z ∂sg) * ∑ i, c i * ∫ (x : ↑Sp), g (p i x) z ∂sg -/ exact mul_self_nonneg _
  --> this : 0 ≤ ∑ i, ∑ i_1, c i * c i_1 * ∫ (x : ↑Sp × ↑Sp), Real.exp (-‖p i x.1 - p i_1 x.2‖ ^ 2 * t) * C ∂sg.prod sg
  simp only [integral_mul_const,← mul_assoc,← Finset.sum_mul] at this
  --> this : 0 ≤ (∑ i, ∑ i_1, c i * c i_1 * ∫ (a : ↑Sp × ↑Sp), Real.exp (-‖p i a.1 - p i_1 a.2‖ ^ 2 * t) ∂sg.prod sg) * C
  exact nonneg_of_mul_nonneg_left this C0
lemma Wpd {I : Type} [Fintype I] (c a : I → ℝ) (x : I → Space) (h : ∀ i, 0<a i) : 0 ≤ ∑ i, ∑ j, c i*c j*WW (x j-x i) (a i) (a j) := by
  let p := fun i (w : Sp) => x i+a i • w.1
  have G (i j) : ∀ᵐ w ∂sg.prod sg, HI volume (fun t : ℝ => Real.exp (-‖p i w.1-p j w.2‖^2*t^2)) (1/‖p i w.1-p j w.2‖*√Real.pi) := by
    have : ∀ᵐ w ∂sg.prod sg, p i w.1-p j w.2≠0 := (Measure.ae_prod_iff_ae_ae (isOpen_ne_fun (by fun_prop) continuous_const).measurableSet).2 (.of_forall fun v => by simpa only [sub_sub] using ane (p i v-x j) (h j))
    filter_upwards [this] with w k
    --> w : ↑Sp × ↑Sp;  k : p i w.1 - p j w.2 ≠ 0
    exact ⟨integrable_exp_neg_mul_sq (by positivity),by rw [integral_gaussian]; simp; /-> ⊢ √Real.pi / ‖p i w.1 - p j w.2‖ = ‖p i w.1 - p j w.2‖⁻¹ * √Real.pi -/ ring⟩
  have K := HI.all fun i => HI.all fun j => (mix (G i j) (Continuous.measurable (by fun_prop)) (fun _ _ => by positivity) ((Wp _ _ _ (h j)).1.mul_const _)).right.mul (c i*c j)
  --> K : HI volume (fun x => ∑ i, ∑ i_1, c i * c i_1 * ∫ (x_1 : ↑Sp × ↑Sp), Real.exp (-‖p i (x_1, x).1.1 - p i_1 (x_1, x).1.2‖ ^ 2 * (x_1, x).2 ^ 2) ∂sg.prod sg) (∑ i, ∑ i_1, c i * c i_1 * ∫ (x : ↑Sp × ↑Sp), 1 / ‖p i x.1 - p i_1 x.2‖ * √Real.pi ∂sg.prod sg)
  have := le_trans (integral_nonneg_of_ae ((Measure.ae_ne volume (0:ℝ)).mono fun t ht => gpd c p (by fun_prop) (t:=t^2) (by positivity))) K.2.le
  --> this : 0 ≤ ∑ i, ∑ i_1, c i * c i_1 * ∫ (x : ↑Sp × ↑Sp), 1 / ‖p i x.1 - p i_1 x.2‖ * √Real.pi ∂sg.prod sg
  simp only [integral_mul_const,← mul_assoc,← Finset.sum_mul,p,(Wp _ _ _ (h _)).2] at this
  --> this : 0 ≤ (∑ i, ∑ i_1, c i * c i_1 * WW (x i_1 - x i) (a i) (a i_1)) * √Real.pi
  exact nonneg_of_mul_nonneg_left this (by positivity)
lemma Wle {x a s} (z : x≠0) (k : 0<a) (h : 0<s) : WW x a s ≤ 1/‖x‖ :=
  ((integral_mono_ae (Wi x a h) (newton x k).1 ((ane x k).mono fun _ n => one_div_le_one_div_of_le (norm_pos_iff.2 n) (le_max_left _ _))).trans (newton x k).2.le).trans (one_div_le_one_div_of_le (norm_pos_iff.2 z) (le_max_left _ _))
lemma Wfar {x a s} (k : 0<a) (h : 0<s) (l : a+s ≤ ‖x‖) : WW x a s=1/‖x‖ := by
  refine ((newton x k).cg (fun w => ?_) (by rw [max_eq_left (by linarith)])).2
  --> w : ↑Sp  ⊢ 1 / ‖x - a • ↑w‖ = 1 / max ‖x - a • ↑w‖ s
  rw [max_eq_left (by linarith [norm_sub_norm_le x (a • w.1),nsm k w])]
lemma qd (t) : HasDerivAt qq (2*|t|) t := by
  refine hasDerivAt_of_hasDerivAt_of_ne' (x:=0) (f:=qq) (g:=fun t => 2*|t|) (fun y h => ?_) (by unfold qq; fun_prop) (by fun_prop) t
  --> y : ℝ;  h : y ≠ 0  ⊢ HasDerivAt qq (2 * |y|) y
  exact ((hasDerivAt_id' y).fun_mul (hasDerivAt_abs h)).congr_deriv (by simp; /-> ⊢ |y| + |y| = 2 * |y| -/ ring)
lemma Wge {x a s r} (z : 0<‖x‖) (k : 0<a) (h : 0<s) (l : r ≤ ‖x‖) : ww r a s/‖x‖ ≤ WW x a s := by
  let G := fun t => (qq (t+s)-qq (t-s))/(4*s)
  have d (t) : HasDerivAt G (max (-s) (min t s)/s) t := by
    refine ((((qd _).comp_add_const t s).sub ((qd _).comp_sub_const t s)).div_const (4*s)).congr_deriv ?_
    --> ⊢ (2 * |t + s| - 2 * |t - s|) / (4 * s) = max (-s) (min t s) / s
    field_simp; /-> ⊢ 2 * (|t + s| - |t - s|) = 4 * max (-s) (min t s) -/ grind
  have e (r) : ww r a s=(G (r+a)-G (r-a))/(2*a) := by simp only [ww,G]; /-> ⊢ (qq (r + a + s) - qq (r + a - s) - qq (r - a + s) + qq (r - a - s)) / (8 * a * s) = ((qq (r + a + s) - qq (r + a - s)) / (4 * s) - (qq (r - a + s) - qq (r - a - s)) / (4 * s)) / (2 * a) -/ ring
  have m : Monotone fun r => G (r+a)-G (r-a) := monotone_of_hasDerivAt_nonneg (fun r => ((d _).comp_add_const r a).sub ((d _).comp_sub_const r a)) fun r => sub_nonneg.2 (by gcongr; /-> l : r✝ ≤ ‖x‖  ⊢ r - a ≤ r + a -/ linarith)
  have ev (t) : G |t|=G t := by
    rcases abs_choice t with h|h <;> rw [h]
    --> h : |t| = -t  ⊢ G (-t) = G t
    simp only [G,qq,show -t+s= -(t-s) by ring,show -t-s= -(t+s) by ring,abs_neg]; /-> ⊢ (-(t - s) * |t - s| - -(t + s) * |t + s|) / (4 * s) = ((t + s) * |t + s| - (t - s) * |t - s|) / (4 * s) -/ ring
  rw [WW,shell x z k (fun t => 1/max t s) (by fun_prop),intervalIntegral.integral_congr (g:=fun t => max (-s) (min t s)/s),intervalIntegral.integral_eq_sub_of_hasDerivAt (fun t _ => d t) (Continuous.intervalIntegrable (by fun_prop) _ _),ev,e,div_div,mul_right_comm]
  --> ⊢ (G (r + a) - G (r - a)) / (2 * ‖x‖ * a) ≤ (G (‖x‖ + a) - G (‖x‖ - a)) / (2 * ‖x‖ * a)
  · exact div_le_div_of_nonneg_right (m l) (by positivity)
  --> ⊢ EqOn (fun t => t * (1 / max t s)) (fun t => max (-s) (min t s) / s) (uIcc |‖x‖ - a| (‖x‖ + a))
  intro t ht
  --> t : ℝ;  ht : t ∈ uIcc |‖x‖ - a| (‖x‖ + a)
  --> ⊢ (fun t => t * (1 / max t s)) t = (fun t => max (-s) (min t s) / s) t
  have : 0 ≤ t := le_trans (by positivity) ht.1
  dsimp only; rw [max_eq_right (a:= -s) (by grind)]
  --> ⊢ t * (1 / max t s) = min t s / s
  rcases le_total t s with l|l <;> simp [l,div_eq_mul_inv]
  --> l : s ≤ t  ⊢ t * t⁻¹ = s * s⁻¹
  simp [h.ne',(h.trans_le l).ne']
structure Cl where
  n : ℕ
  w : ℕ → ℝ
  a : ℕ → ℝ
  hw : ∀ j : Fin n, 0<w j
  ha : ∀ j : Fin n, 0<a j
  s : ∑ j : Fin n, w j=1
def DC (p q : Cl) (x : Space) := ∑ j : Fin p.n, ∑ k : Fin q.n, p.w j*q.w k*WW x (p.a j) (q.a k)
lemma DCc (p q : Cl) (c : ℝ) : ∑ j : Fin p.n, ∑ k : Fin q.n, p.w j*q.w k*c=c := by simp [← Finset.sum_mul,← Finset.mul_sum,Cl.s]
lemma DCs (p q x y) : DC p q (x-y)=DC q p (y-x) := by
  rw [DC,Finset.sum_comm]; refine Finset.sum_congr rfl fun j _ => Finset.sum_congr rfl fun k _ => ?_
  --> j : Fin q.n;  x✝¹ : j ∈ Finset.univ;  k : Fin p.n;  x✝ : k ∈ Finset.univ
  --> ⊢ p.w ↑k * q.w ↑j * WW (x - y) (p.a ↑k) (q.a ↑j) = q.w ↑j * p.w ↑k * WW (y - x) (q.a ↑j) (p.a ↑k)
  rw [Ws _ _ (p.ha k) (q.ha j)]; /-> ⊢ p.w ↑k * q.w ↑j * WW (y - x) (q.a ↑j) (p.a ↑k) = q.w ↑j * p.w ↑k * WW (y - x) (q.a ↑j) (p.a ↑k) -/ ring
lemma DCpd {I : Type} [Fintype I] (c : I → ℝ) (p : I → Cl) (x : I → Space) : 0 ≤ ∑ i, ∑ j, c i*c j*DC (p i) (p j) (x i-x j) := by
  refine (Wpd (I:=Σ i, Fin (p i).n) (fun i => c i.1*(p i.1).w i.2) _ (fun i => -x i.1) fun i => (p i.1).ha i.2).trans_eq ?_
  --> ⊢ ∑ i, ∑ j, c i.fst * (p i.fst).w ↑i.snd * (c j.fst * (p j.fst).w ↑j.snd) * WW (-x j.fst - -x i.fst) ((p i.fst).a ↑i.snd) ((p j.fst).a ↑j.snd) = …
  simp only [Fintype.sum_sigma,DC,Finset.mul_sum,neg_sub_neg]
  --> ⊢ ∑ x_1, ∑ x_2, ∑ x_3, ∑ x_4, c x_1 * (p x_1).w ↑x_2 * (c x_3 * (p x_3).w ↑x_4) * WW (x x_1 - x x_3) ((p x_1).a ↑x_2) ((p x_3).a ↑x_4) = ∑ x_1, ∑ j, ∑ x_2, ∑ i, c x_1 * c j * ((p x_1).w ↑x_2 * (p j).w ↑i * WW (x x_1 - x j) ((p x_1).a ↑x_2) ((p j).a ↑i))
  refine Finset.sum_congr rfl fun i _ => ?_
  --> i : I;  x✝ : i ∈ Finset.univ
  --> ⊢ ∑ x_1, ∑ x_2, ∑ x_3, c i * (p i).w ↑x_1 * (c x_2 * (p x_2).w ↑x_3) * WW (x i - x x_2) ((p i).a ↑x_1) ((p x_2).a ↑x_3) = ∑ j, ∑ x_1, ∑ i_1, c i * c j * ((p i).w ↑x_1 * (p j).w ↑i_1 * WW (x i - x j) ((p i).a ↑x_1) ((p j).a ↑i_1))
  rw [Finset.sum_comm]; congr! 3; /-> a✝² : x✝² ∈ Finset.univ;  x✝¹ : Fin (p i).n;  a✝¹ : x✝¹ ∈ Finset.univ;  x✝ : Fin (p x✝²).n;  a✝ : x✝ ∈ Finset.univ  ⊢ c i * (p i).w ↑x✝¹ * (c x✝² * (p x✝²).w ↑x✝) * WW (x i - x x✝²) ((p i).a ↑x✝¹) ((p x✝²).a ↑x✝) = c i * c x✝² * ((p i).w ↑x✝¹ * (p x✝²).w ↑x✝ * WW (x i - x x✝²) ((p i).a ↑x✝¹) ((p x✝²).a ↑x✝)) -/ ring
lemma DCle {n} (p : Fin n → Cl) (x : Cf n) (h : ∀ i j, i≠j → x i≠x j) : ∑ i, ∑ j, DC (p i) (p j) (x i-x j) ≤ rep x+∑ i, DC (p i) (p i) 0 := by
  trans ∑ i, ∑ j, (1/‖x i-x j‖+if i=j then DC (p i) (p i) 0 else 0)
  --> ⊢ ∑ i, ∑ j, DC (p i) (p j) (x i - x j) ≤ ∑ i, ∑ j, (1 / ‖x i - x j‖ + if i = j then DC (p i) (p i) 0 else 0)
  · gcongr with i _ j _
    --> i : Fin n;  a✝¹ : i ∈ Finset.univ;  j : Fin n;  a✝ : j ∈ Finset.univ
    --> ⊢ DC (p i) (p j) (x i - x j) ≤ 1 / ‖x i - x j‖ + if i = j then DC (p i) (p i) 0 else 0
    split_ifs with e
    --> e : i = j  ⊢ DC (p i) (p j) (x i - x j) ≤ 1 / ‖x i - x j‖ + DC (p i) (p i) 0
    · simp [e]
    --> e : ¬i = j  ⊢ DC (p i) (p j) (x i - x j) ≤ 1 / ‖x i - x j‖ + 0
    rw [add_zero,← DCc (p i) (p j) (1/_)]
    --> ⊢ DC (p i) (p j) (x i - x j) ≤ ∑ j_1, ∑ k, (p i).w ↑j_1 * (p j).w ↑k * (1 / ‖x i - x j‖)
    exact Finset.sum_le_sum fun a _ => Finset.sum_le_sum fun b _ => mul_le_mul_of_nonneg_left (Wle (sub_ne_zero.2 (h i j e)) (Cl.ha _ a) (Cl.ha _ b)) (mul_pos (Cl.hw _ a) (Cl.hw _ b)).le
  --> ⊢ ∑ i, ∑ j, (1 / ‖x i - x j‖ + if i = j then DC (p i) (p i) 0 else 0) ≤ rep x + ∑ i, DC (p i) (p i) 0
  · simp [Finset.sum_add_distrib,rep]
lemma nsum (n) (f : ℕ → ℝ) (h : 0<f 0/∑ j∈Finset.range n, f j) : ∑ k : Fin n, f k/∑ j∈Finset.range n, f j=1 := by
  rw [← Finset.sum_div,← Finset.sum_range]; /-> ⊢ (∑ i ∈ Finset.range n, f i) / ∑ j ∈ Finset.range n, f j = 1 -/ exact div_self fun z => by simp [z] at h
abbrev bC (H : LF) : Cl := ⟨80,bw,bs,fun j => (H.b j j.2).1,fun j => (H.b j j.2).2.1,nsum 80 bd (H.b 0 (by omega)).1⟩
abbrev eC (H : LF) (r : ℝ) : Cl := ⟨32,ew,ea (ix r/100),fun j => H.w j j.2,fun j => (H.a _ (ixl r) j j.2).1,nsum 32 ed (H.w 0 (by omega))⟩
lemma DC0 (p : Cl) : DC p p 0=∑ j∈Finset.range p.n, ∑ k∈Finset.range p.n, p.w j*p.w k/max (p.a j) (p.a k) := by
  simp [DC,WW,Finset.sum_range,nsm (p.ha _),div_eq_mul_inv]
lemma choice1 (H : LF) (x : Space) (h : ∀ A, x≠RR A) : ∃ p, ∑ A, UU (x-RR A)+mud+DC p p 0/2 ≤ 18*∑ A, DC p (bC H) (x-RR A)-18*∑ A, 1/‖x-RR A‖ := by
  let V := fun r y => 18*DC (eC H r) (bC H) y-18*(1/‖y‖)-UU y
  suffices ∃ r, mud+se (ix r/100)/2 ≤ ∑ A, V r (x-RR A) by
    --> this : ∃ r, mud + se (ix r / 100) / 2 ≤ ∑ A, V r (x - RR A)
    obtain ⟨r,l⟩ := this; use eC H r
    --> r : ℝ;  l : mud + se (ix r / 100) / 2 ≤ ∑ A, V r (x - RR A)
    --> ⊢ ∑ A, UU (x - RR A) + mud + DC (eC H r) (eC H r) 0 / 2 ≤ 18 * ∑ A, DC (eC H r) (bC H) (x - RR A) - 18 * ∑ A, 1 / ‖x - RR A‖
    rw [show DC (eC H r) (eC H r) 0=se (ix r/100) from DC0 _]
    --> ⊢ ∑ A, UU (x - RR A) + mud + se (ix r / 100) / 2 ≤ …
    simp only [V,Finset.sum_sub_distrib,← Finset.mul_sum] at l; /-> l : mud + se (ix r / 100) / 2 ≤ 18 * ∑ i, DC (eC H r) (bC H) (x - RR i) - 18 * ∑ i, 1 / ‖x - RR i‖ - ∑ x_1, UU (x - RR x_1) -/ linarith
  have Z (r y) (a : 3.55<‖y‖) (b : 7.1 ≤ rr (ix r+1)+‖y‖) : V r y=0 := by
    have : DC (eC H r) (bC H) y=1/‖y‖ := by
      rw [← DCc (eC H r) (bC H) (1/_)]; refine Finset.sum_congr rfl fun j _ => Finset.sum_congr rfl fun k _ => ?_
      --> j : Fin (eC H r).n;  x✝¹ : j ∈ Finset.univ;  k : Fin (bC H).n;  x✝ : k ∈ Finset.univ
      --> ⊢ (eC H r).w ↑j * (bC H).w ↑k * WW y ((eC H r).a ↑j) ((bC H).a ↑k) = (eC H r).w ↑j * (bC H).w ↑k * (1 / ‖y‖)
      rw [Wfar (Cl.ha _ j) (Cl.ha _ k) (by dsimp only; /-> ⊢ ea (ix r / 100) ↑j + bs ↑k ≤ ‖y‖ -/ linarith [(H.a _ (ixl r) j j.2).2,(H.b k k.2).2.2])]
    simp [V,this,UU,cute,a.not_ge]
  by_cases e : ∃ A, ‖x-RR A‖ ≤ 3.55
  --> e : ∃ A, ‖x - RR A‖ ≤ 3.55
  · obtain ⟨A,e⟩ := e
    --> A : Fin 13;  e : ‖x - RR A‖ ≤ 3.55
    have p := norm_pos_iff.2 (sub_ne_zero.2 (h A))
    --> p : 0 < ‖x - RR A‖
    obtain ⟨a,b⟩ := ixs p e
    --> a : rr (ix ‖x - RR A‖) < ‖x - RR A‖;  b : ‖x - RR A‖ ≤ rr (ix ‖x - RR A‖ + 1)
    use ‖x-RR A‖
    --> ⊢ mud + se (ix ‖x - RR A‖ / 100) / 2 ≤ ∑ A_1, V ‖x - RR A‖ (x - RR A_1)
    rw [Fintype.sum_eq_single A fun B n => Z _ _ (by linarith [far2 n x]) (by linarith [far2 n x])]
    --> ⊢ mud + se (ix ‖x - RR A‖ / 100) / 2 ≤ V ‖x - RR A‖ (x - RR A)
    generalize x-RR A=y at *
    --> y : Space;  e : ‖y‖ ≤ 3.55;  p : 0 < ‖y‖;  a : rr (ix ‖y‖) < ‖y‖;  b : ‖y‖ ≤ rr (ix ‖y‖ + 1)
    --> ⊢ mud + se (ix ‖y‖ / 100) / 2 ≤ V ‖y‖ y
    have G : gg (ix ‖y‖/100) (rr (ix ‖y‖))/‖y‖ ≤ DC (eC H ‖y‖) (bC H) y := by
      simp only [gg,Finset.sum_range,Finset.sum_div,mul_div_assoc]
      --> ⊢ ∑ x, ∑ x_1, ew ↑x * bw ↑x_1 * (ww (rr (ix ‖y‖)) (ea (ix ‖y‖ / 100) ↑x) (bs ↑x_1) / ‖y‖) ≤ DC (eC H ‖y‖) (bC H) y
      exact Finset.sum_le_sum fun j _ => Finset.sum_le_sum fun k _ => mul_le_mul_of_nonneg_left (Wge p ((eC H _).ha j) ((bC H).ha k) a.le) (mul_pos (H.w j j.2) ((bC H).hw k)).le
    simp only [V,UU,cute,if_pos e]
    --> ⊢ mud + se (ix ‖y‖ / 100) / 2 ≤ 18 * DC (eC H ‖y‖) (bC H) y - 18 * (1 / ‖y‖) - uu (ix ‖y‖) / ‖y‖ ^ 2
    generalize ‖y‖=r at *
    --> r : ℝ;  e : r ≤ 3.55;  p : 0 < r;  a : rr (ix r) < r;  b : r ≤ rr (ix r + 1)
    --> G : gg (ix r / 100) (rr (ix r)) / r ≤ DC (eC H r) (bC H) y
    --> ⊢ mud + se (ix r / 100) / 2 ≤ 18 * DC (eC H r) (bC H) y - 18 * (1 / r) - uu (ix r) / r ^ 2
    have : uu (ix r)/r^2 ≤ 18*(gg (ix r/100) (rr (ix r))/r)-18*(1/r)-se (ix r/100)/2-mud := by
      rw [uu]; generalize gg _ _=g
      --> g : ℝ
      --> ⊢ (rr (ix r + 1) * min (18 * g - 18) 0 - rr (ix r + 1) ^ 2 * se (ix r / 100) / 2 - mud * rr (ix r) ^ 2) / r ^ 2 ≤ 18 * (g / r) - 18 * (1 / r) - se (ix r / 100) / 2 - mud
      have h1 := mul_le_mul_of_nonpos_right b (min_le_right (18*g-18) 0)
      --> h1 : rr (ix r + 1) * min (18 * g - 18) 0 ≤ r * min (18 * g - 18) 0
      have h2 := mul_le_mul_of_nonneg_left (min_le_left (18*g-18) 0) p.le
      --> h2 : r * min (18 * g - 18) 0 ≤ r * (18 * g - 18)
      have h3 := mul_le_mul_of_nonneg_left (pow_le_pow_left₀ p.le b 2) (H.r _ (ixl r)).2.le
      --> h3 : se (ix r / 100) * r ^ 2 ≤ se (ix r / 100) * rr (ix r + 1) ^ 2
      have h4 := mul_le_mul_of_nonpos_right (pow_le_pow_left₀ (rpos H (ixl r).le) a.le 2) H.mu.1.le
      --> h4 : r ^ 2 * mud ≤ rr (ix r) ^ 2 * mud
      generalize min (18*g-18) 0=m at *
      --> m : ℝ;  h1 : rr (ix r + 1) * m ≤ r * m;  h2 : r * m ≤ r * (18 * g - 18)
      --> ⊢ (rr (ix r + 1) * m - … - mud * rr (ix r) ^ 2) / r ^ 2 ≤ …
      field_simp; /-> ⊢ rr (ix r + 1) * (m * 2 - rr (ix r + 1) * se (ix r / 100)) - 2 * mud * rr (ix r) ^ 2 ≤ r * (2 * 18 * (g - 1) - se (ix r / 100) * r - 2 * mud * r) -/ linarith
    linarith
  --> e : ¬∃ A, ‖x - RR A‖ ≤ 3.55
  · push Not at e
    --> e : ∀ (A : Fin 13), 3.55 < ‖x - RR A‖
    have : ix 4=139999 := ixq H (by omega) ((rmono H (by omega) le_rfl).trans_lt (by rw [rN]; norm_num)) (.inr rfl)
    use 4
    --> ⊢ mud + se (ix 4 / 100) / 2 ≤ ∑ A, V 4 (x - RR A)
    rw [Finset.sum_eq_zero fun A _ => Z _ _ (e A) (by rw [this,rN]; linarith [e A]),this]
    --> ⊢ mud + se (139999 / 100) / 2 ≤ 0
    linarith [H.mu.2]
lemma lowerb (H : LF) {F} (h : (molecule 234 117 nuclei).IsState F) : lower mud ≤ (molecule 234 117 nuclei).energy F := by
  obtain ⟨s,c,p,o⟩ := h
  --> s : ContDiff ℝ (↑⊤) F;  c : HasCompactSupport F;  p : (molecule 234 117 nuclei).Allowed F
  --> o : ∫ (x : Fin 234 → Space), F x ^ 2 = 1
  have b := bc s.continuous c
  --> b : BC F
  have b2 : BC fun x => F x^2 := by simpa only [sq] using b.mul b
  have O : HI volume (fun x => F x^2) 1 := ⟨b2.int,o⟩
  obtain ⟨T,E,e,l⟩ := manyb H s c p O
  --> T : Integrable (kinetic (fun x => 1) F) volume;  E : ℝ
  --> e : HI volume (fun x => kinetic (fun x => 1) F x + (∑ i, ∑ A, UU (x i - RR A)) * F x ^ 2) E
  --> l : 0 ≤ E + 26 * ∑ k ∈ Finset.range 3, (nf 0 k + 3 * nf 1 k)
  have V := (((((HI.all fun i => HI.all fun j => hi (sing2 i j b2)).mul (1/2)).sub ((HI.all fun i => HI.all fun A => hi (sing1 i (RR A) Cli b2)).mul 18)).add (O.mul (162*rep RR))).cg (g:=fun x => (molecule 234 117 nuclei).potential x*F x^2) (fun x => by simp only [pot,← Finset.sum_mul,rep]; ring) rfl).1
  --> V : Integrable (fun x => (molecule 234 117 nuclei).potential x * F x ^ 2) volume
  have K := e.add (O.mul (234*mud-2106*DC (bC H) (bC H) 0))
  --> K : HI volume (fun x => kinetic (fun x => 1) F x + (∑ i, ∑ A, UU (x i - RR A)) * F x ^ 2 + (234 * mud - 2106 * DC (bC H) (bC H) 0) * F x ^ 2) (E + (234 * mud - 2106 * DC (bC H) (bC H) 0) * 1)
  refine le_trans ?_ (integral_mono_ae K.1 (T.add V) ?_)
  --> ⊢ Numerics.lower mud ≤ ∫ (x : Fin 234 → Space), kinetic (fun x => 1) F x + (∑ i, ∑ A, UU (x i - RR A)) * F x ^ 2 + (234 * mud - 2106 * DC (bC H) (bC H) 0) * F x ^ 2
  · rw [K.2,DC0,Numerics.lower]; push_cast; /-> ⊢ 234 * mud - 26 * ∑ k ∈ Finset.range 3, (nf 0 k + 3 * nf 1 k) - 2106 * ∑ j ∈ Finset.range 80, ∑ k ∈ Finset.range 80, bw j * bw k / max (bs j) (bs k) ≤ E + (234 * mud - 2106 * ∑ j ∈ Finset.range 80, ∑ k ∈ Finset.range 80, bw j * bw k / max (bs j) (bs k)) * 1 -/ linarith
  --> ⊢ (fun x => kinetic (fun x => 1) F x + (∑ i, ∑ A, UU (x i - RR A)) * F x ^ 2 + (234 * mud - 2106 * DC (bC H) (bC H) 0) * F x ^ 2) ≤ᵐ[volume] fun x => kinetic (molecule 234 117 nuclei).mass F x + (molecule 234 117 nuclei).potential x * F x ^ 2
  have : ∀ᵐ x : Cf 234, ∀ i A, x i≠RR A := by simp only [ae_all_iff]; /-> ⊢ ∀ (i : Fin 234) (i_1 : Fin 13), ∀ᵐ (a : Cf 234), a i ≠ RR i_1 -/ exact fun i A => (sing i _ continuous_const fun _ => rfl).1
  filter_upwards [this,aeinj] with x h k
  --> x : Fin 234 → Space;  h : ∀ (i : Fin 234) (A : Fin 13), x i ≠ RR A
  --> k : ∀ (i j : Fin 234), i ≠ j → x i ≠ x j
  --> ⊢ kinetic (fun x => 1) F x + (∑ i, ∑ A, UU (x i - RR A)) * F x ^ 2 + (234 * mud - 2106 * DC (bC H) (bC H) 0) * F x ^ 2 ≤ kinetic (molecule 234 117 nuclei).mass F x + (molecule 234 117 nuclei).potential x * F x ^ 2
  choose q hq using fun i => choice1 H (x i) (h i)
  --> q : Fin 234 → Cl
  --> hq : ∀ (i : Fin 234), ∑ A, UU (x i - RR A) + mud + DC (q i) (q i) 0 / 2 ≤ 18 * ∑ A, DC (q i) (bC H) (x i - RR A) - 18 * ∑ A, 1 / ‖x i - RR A‖
  have a := Finset.sum_le_sum fun i (_ : i∈Finset.univ) => hq i
  --> a : ∑ i, (∑ A, UU (x i - RR A) + mud + DC (q i) (q i) 0 / 2) ≤ ∑ i, (18 * ∑ A, DC (q i) (bC H) (x i - RR A) - 18 * ∑ A, 1 / ‖x i - RR A‖)
  have b := DCle q x k
  --> b : ∑ i, ∑ j, DC (q i) (q j) (x i - x j) ≤ rep x + ∑ i, DC (q i) (q i) 0
  have c := DCle (fun _ => bC H) RR fun A B n e => by have := far n; /-> A B : Fin 13;  n : A ≠ B;  e : RR A = RR B;  this : 7.1001 ≤ ‖RR A - RR B‖  ⊢ False -/ norm_num [e] at this
  --> c : ∑ i, ∑ j, DC (bC H) (bC H) (RR i - RR j) ≤ rep RR + ∑ i, DC (bC H) (bC H) 0
  have d := DCpd (Sum.elim (fun _ => 1) (fun _ => -18)) (Sum.elim q fun _ => bC H) (Sum.elim x RR)
  --> d : 0 ≤ ∑ i, ∑ j, Sum.elim (fun x => 1) (fun x => -18) i * Sum.elim (fun x => 1) (fun x => -18) j * DC (Sum.elim q (fun x => bC H) i) (Sum.elim q (fun x => bC H) j) (Sum.elim x RR i - Sum.elim x RR j)
  have sw : ∑ A, ∑ i, DC (bC H) (q i) (RR A-x i)=∑ i, ∑ A, DC (q i) (bC H) (x i-RR A) := Finset.sum_comm.trans (Finset.sum_congr rfl fun _ _ => Finset.sum_congr rfl fun _ _ => DCs ..)
  simp only [Fintype.sum_sum_type,Sum.elim_inl,Sum.elim_inr,Finset.sum_add_distrib,Finset.sum_sub_distrib,← Finset.mul_sum,← Finset.sum_div,sw,Finset.sum_const,Finset.card_univ,Fintype.card_fin,nsmul_eq_mul,Nat.cast_ofNat] at a c d
  --> a : ∑ x_1, ∑ A, UU (x x_1 - RR A) + 234 * mud + (∑ i, DC (q i) (q i) 0) / 2 ≤ 18 * ∑ i, ∑ A, DC (q i) (bC H) (x i - RR A) - 18 * ∑ i, ∑ A, 1 / ‖x i - RR A‖
  --> c : ∑ i, ∑ j, DC (bC H) (bC H) (RR i - RR j) ≤ rep RR + 13 * DC (bC H) (bC H) 0
  --> d : 0 ≤ 1 * 1 * ∑ i, ∑ i_1, DC (q i) (q i_1) (x i - x i_1) + -18 * 1 * ∑ i, ∑ A, DC (q i) (bC H) (x i - RR A) + (1 * -18 * ∑ i, ∑ i_1, DC (q i) (bC H) (x i - RR i_1) + -18 * -18 * ∑ i, ∑ i_1, DC (bC H) (bC H) (RR i - RR i_1))
  rw [show (molecule 234 117 nuclei).mass=fun _ => 1 from rfl,add_assoc,← add_mul,add_le_add_iff_left,pot]
  --> ⊢ (∑ i, ∑ A, UU (x i - RR A) + …) * F x ^ 2 ≤ (1 / 2 * rep x - 18 * ∑ i, ∑ A, 1 / ‖x i - RR A‖ + 162 * rep RR) * F x ^ 2
  exact mul_le_mul_of_nonneg_right (by linarith) (sq_nonneg _)
end
noncomputable section
open MeasureTheory Set Filter Topology Metric
open scoped ENNReal
set_option maxHeartbeats 1000000
open Function
def CC (f g : Space → ℝ) := ∫ p : Space×Space, 1/‖p.1-p.2‖*(f p.1*g p.2)
lemma hCC {f g : Space → ℝ} (h : BC f) (k : BC g) : HI volume (fun p : Space×Space => 1/‖p.1-p.2‖*(f p.1*g p.2)) (CC f g) := by
  refine hi (((volume_preserving_finTwoArrow Space).integrable_comp_emb (MeasurableEquiv.measurableEmbedding _)).1 (sing2 (0:Fin 2) 1 (F:=fun x => f (x 0)*g (x 1)) ?_))
  --> ⊢ BC fun x => f (x 0) * g (x 1)
  refine ⟨by have := h.m; have := k.m; fun_prop,⟨_,fun x => norm_mul_le_of_le (h.b.choose_spec _) (k.b.choose_spec _)⟩,.intro (isCompact_univ_pi fun _ => IsCompact.union h.c k.c) fun x n => ?_⟩
  --> x : Cf 2;  n : x ∉ univ.pi fun x => tsupport f ∪ tsupport g  ⊢ f (x 0) * g (x 1) = 0
  by_contra z; refine n fun i _ => ?_
  --> z : ¬f (x 0) * g (x 1) = 0;  i : Fin 2;  x✝ : i ∈ univ  ⊢ x i ∈ (fun x => tsupport f ∪ tsupport g) i
  fin_cases i
  --> x✝ : (fun i => i) ⟨0, ⋯⟩ ∈ univ
  --> ⊢ x ((fun i => i) ⟨0, ⋯⟩) ∈ (fun x => tsupport f ∪ tsupport g) ((fun i => i) ⟨0, ⋯⟩)
  exacts [.inl (subset_tsupport _ (left_ne_zero_of_mul z)),.inr (subset_tsupport _ (right_ne_zero_of_mul z))]
def NN (f : Space → ℝ) (c : Space) := ∫ x, 1/‖x-c‖*f x
lemma hNN {f} (h : BC f) (c) : HI volume (fun x => 1/‖x-c‖*f x) (NN f c) := by
  have k := h.sh (-c)
  --> k : BC fun x => f (x - -c)
  have : Integrable fun x => 1/‖x‖*f (x- -c) := (integrableOn_iff_integrable_of_support_subset ((support_mul_subset_right _ _).trans (subset_tsupport _))).1 ((Cli.integrableOn_isCompact k.c).mul_bdd k.m.aestronglyMeasurable (.of_forall k.b.choose_spec))
  exact hi (by simpa using this.comp_sub_right c)
lemma HI.mp {X Y : Type} [MeasurableSpace X] [MeasurableSpace Y] {μ : Measure X} {ν : Measure Y} {e : X ≃ᵐ Y} {f a} (h : HI ν f a) (m : MeasurePreserving e μ ν) : HI μ (fun x => f (e x)) a := ⟨m.integrable_comp_of_integrable h.1,(m.integral_comp' f).trans h.2⟩
section
variable {n : ℕ}
lemma spect {J : Type} [Fintype J] (e : J → Fin n) (inj : Injective e) (t : Finset (Fin n)) (ht : ∀ k, k∉t ↔ ∃ j, e j=k) {K : (J → Space) → ℝ} {a} (h : HI volume K a) {g : Fin n → Space → ℝ} (k : ∀ i, Integrable (g i)) : HI volume (fun x : Cf n => K (fun j => x (e j))*∏ i∈t, g i (x i)) (a*∏ i∈t, ∫ y, g i y) := by
  let E : J ⊕ t ≃ Fin n := .ofBijective (Sum.elim e Subtype.val) ⟨inj.sumElim Subtype.val_injective fun j k z => (ht k).2 ⟨j,z⟩ k.2,fun k => by
    --> k : Fin n  ⊢ ∃ a, Sum.elim e Subtype.val a = k
    by_cases z : k∈t
    --> z : k ∈ t
    · exact ⟨.inr ⟨k,z⟩,rfl⟩
    --> z : k ∉ t
    · obtain ⟨j,z⟩ := (ht k).1 z; /-> j : J;  z : e j = k -/ exact ⟨.inl j,z⟩⟩
  have : HI volume (fun p : (J → Space)×(t → Space) => K p.1*∏ i : t, g i (p.2 i)) (a*∏ i : t, ∫ y, g i y) :=
    ⟨h.1.mul_prod (Integrable.fintype_prod fun i : t => k i),(integral_prod_mul K (fun x : t → Space => ∏ i : t, g i (x i))).trans (by rw [h.2,integral_fintype_prod_volume_eq_prod (fun i : t => g i)])⟩
  refine ((this.mp (volume_measurePreserving_sumPiEquivProdPi fun _ : J ⊕ t => Space)).mp (volume_measurePreserving_piCongrLeft (fun _ => Space) E).symm).cg (fun x => ?_) (by rw [← Finset.prod_coe_sort t])
  --> x : Fin n → Space
  --> ⊢ K ((MeasurableEquiv.sumPiEquivProdPi fun x => Space) ((MeasurableEquiv.piCongrLeft (fun x => Space) E).symm x)).1 * ∏ i, g (↑i) (((MeasurableEquiv.sumPiEquivProdPi fun x => Space) ((MeasurableEquiv.piCongrLeft (fun x => Space) E).symm x)).2 i) = …
  rw [← Finset.prod_coe_sort t]; /-> ⊢ … = (K fun j => x (e j)) * ∏ i, g (↑i) (x ↑i) -/ rfl
def GG (s : Fin n → Fin 2) : Subgroup (Equiv.Perm (Fin n)) where
  carrier := {p | ∀ i, s (p i)=s i}
  one_mem' _ := rfl
  mul_mem' a b i := (a _).trans (b i)
  inv_mem' {p} a i := by simpa using (a (p⁻¹ i)).symm
variable {s : Fin n → Fin 2} {f : Fin n → Space → ℝ}
instance ggfin : Fintype (GG s) := Fintype.ofFinite _
def sn (p : GG s) : ℝ := ((Equiv.Perm.sign p.1 : ℤˣ) : ℤ)
lemma sn2 (p : GG s) : sn p*sn p=1 := by unfold sn; /-> ⊢ ↑↑(Equiv.Perm.sign ↑p) * ↑↑(Equiv.Perm.sign ↑p) = 1 -/ rcases Int.units_eq_one_or (Equiv.Perm.sign p.1) with h|h <;> simp [h]
def sw {i j} (h : s i=s j) : GG s := ⟨Equiv.swap i j,fun k => by grind⟩
lemma snw (p : GG s) {i j} (h : s i=s j) (k : i≠j) : sn (p*sw h)= -sn p := by simp [sn,sw,k]
def Sl (s : Fin n → Fin 2) (f : Fin n → Space → ℝ) (x : Cf n) := ∑ p : GG s, sn p*∏ i, f (p.1 i) (x i)
structure ON (s : Fin n → Fin 2) (f : Fin n → Space → ℝ) : Prop where
  sm : ∀ i, Sm (f i)
  b : ∀ i, BC (f i)
  o : ∀ i j, s i=s j → ∫ x, f i x*f j x=if i=j then 1 else 0
lemma ON.pr (h : ON s f) (p q : GG s) (t : Finset (Fin n)) : ∏ i∈t, ∫ x, f (p.1 i) x*f ((p*q).1 i) x=if ∀ i∈t, i=q.1 i then 1 else 0 := by
  simp only [h.o _ _ ((p.2 _).trans ((p*q).2 _).symm)]; /-> ⊢ (∏ x ∈ t, if ↑p x = ↑(p * q) x then 1 else 0) = if ∀ i ∈ t, i = ↑q i then 1 else 0 -/ simp [Finset.prod_boole]
lemma dsum {A B : GG s → Cf n → ℝ} {v : GG s → GG s → ℝ} (h : ∀ p q, HI volume (fun x => A p x*B (p*q) x) (v p q)) : HI volume (fun x => (∑ p, sn p*A p x)*∑ p, sn p*B p x) (∑ p, ∑ q, sn p*sn (p*q)*v p q) := by
  refine (HI.all fun p => HI.all fun q => (h p q).mul _).cg (fun x => ?_) rfl
  --> x : Cf n
  --> ⊢ ∑ i, ∑ i_1, sn i * sn (i * i_1) * (A i x * B (i * i_1) x) = (∑ p, sn p * A p x) * ∑ p, sn p * B p x
  rw [Finset.sum_mul_sum]; /-> ⊢ ∑ i, ∑ i_1, sn i * sn (i * i_1) * (A i x * B (i * i_1) x) = ∑ i, ∑ j, sn i * A i x * (sn j * B j x) -/ exact Finset.sum_congr rfl fun p _ => Fintype.sum_equiv (Equiv.mulLeft p) _ _ fun q => by simp only [Equiv.coe_mulLeft]; /-> p : ↥(GG s);  x✝ : p ∈ Finset.univ;  q : ↥(GG s)  ⊢ sn p * sn (p * q) * (A p x * B (p * q) x) = sn p * A p x * (sn (p * q) * B (p * q) x) -/ ring
def S1 (s : Fin n → Fin 2) (f a : Fin n → Space → ℝ) (i : Fin n) (x : Cf n) := ∑ p : GG s, sn p*(a (p.1 i) (x i)*∏ k∈Finset.univ.erase i, f (p.1 k) (x k))
lemma ON.one (h : ON s f) (a b : Fin n → Space → ℝ) {v : Fin n → ℝ} (k : ∀ i j, Integrable fun x => a i x*b j x) (e : ∀ i, ∫ x, a i x*b i x=v i) (i) : HI volume (fun x => S1 s f a i x*S1 s f b i x) (∑ p : GG s, v (p.1 i)) := by
  refine (dsum fun p q => (spect (fun _ : Unit => i) (fun _ _ _ => rfl) (Finset.univ.erase i) (by simp [eq_comm]) ((hi (k (p.1 i) ((p*q).1 i))).mp (volume_preserving_funUnique Unit Space)) fun k => ((h.b (p.1 k)).mul (h.b ((p*q).1 k))).int).cg (fun x => ?_) rfl).cg (fun _ => rfl) (Finset.sum_congr rfl fun p _ => ?_)
  --> p q : ↥(GG s);  x : Cf n
  --> ⊢ a (↑p i) ((MeasurableEquiv.funUnique Unit Space) fun j => x i) * b (↑(p * q) i) ((MeasurableEquiv.funUnique Unit Space) fun j => x i) * ∏ i ∈ Finset.univ.erase i, f (↑p i) (x i) * f (↑(p * q) i) (x i) = (a (↑p i) (x i) * ∏ k ∈ Finset.univ.erase i, f (↑p k) (x k)) * (b (↑(p * q) i) (x i) * ∏ k ∈ Finset.univ.erase i, f (↑(p * q) k) (x k))
  · rw [Finset.prod_mul_distrib]; /-> ⊢ … * ((∏ x_1 ∈ Finset.univ.erase i, f (↑p x_1) (x x_1)) * ∏ x_1 ∈ Finset.univ.erase i, f (↑(p * q) x_1) (x x_1)) = … -/ exact mul_mul_mul_comm ..
  --> p : ↥(GG s);  x✝ : p ∈ Finset.univ
  --> ⊢ ∑ q, sn p * sn (p * q) * ((∫ (x : Space), a (↑p i) x * b (↑(p * q) i) x ∂volume) * ∏ i ∈ Finset.univ.erase i, ∫ (y : Space), f (↑p i) y * f (↑(p * q) i) y) = v (↑p i)
  simp only [h.pr]; rw [Fintype.sum_eq_single 1]
  --> ⊢ sn p * sn (p * 1) * ((∫ (x : Space), a (↑p i) x * b (↑(p * 1) i) x ∂volume) * if ∀ i_1 ∈ Finset.univ.erase i, i_1 = ↑1 i_1 then 1 else 0) = v (↑p i)
  · simp [sn2,e]
  --> ⊢ ∀ (x : ↥(GG s)), x ≠ 1 → sn p * sn (p * x) * ((∫ (x_1 : Space), a (↑p i) x_1 * b (↑(p * x) i) x_1 ∂volume) * if ∀ i_1 ∈ Finset.univ.erase i, i_1 = ↑x i_1 then 1 else 0) = 0
  intro q z; rw [if_neg]; /-> q : ↥(GG s);  z : q ≠ 1  ⊢ sn p * sn (p * q) * ((∫ (x : Space), a (↑p i) x * b (↑(p * q) i) x ∂volume) * 0) = 0 -/ simp
  --> q : ↥(GG s);  z : q ≠ 1  ⊢ ¬∀ i_1 ∈ Finset.univ.erase i, i_1 = ↑q i_1
  intro w; apply z; refine Subtype.ext (Equiv.ext fun k => ?_)
  --> w : ∀ i_1 ∈ Finset.univ.erase i, i_1 = ↑q i_1;  k : Fin n  ⊢ ↑q k = ↑1 k
  simp at w ⊢; have := @Equiv.injective _ _ q.1 (q.1 k) k; /-> w : ∀ (i_1 : Fin n), ¬i_1 = i → i_1 = ↑q i_1;  this : ↑q (↑q k) = ↑q k → ↑q k = k  ⊢ ↑q k = k -/ grind
lemma S1v (v : Space → ℝ) (i x) : S1 s f (fun k y => v y*f k y) i x=v (x i)*Sl s f x := by
  rw [Sl,Finset.mul_sum]; refine Finset.sum_congr rfl fun p _ => ?_
  --> p : ↥(GG s);  x✝ : p ∈ Finset.univ
  --> ⊢ sn p * ((fun k y => v y * f k y) (↑p i) (x i) * ∏ k ∈ Finset.univ.erase i, f (↑p k) (x k)) = v (x i) * (sn p * ∏ i, f (↑p i) (x i))
  rw [← Finset.mul_prod_erase _ _ (Finset.mem_univ i)]; /-> ⊢ … = v (x i) * (sn p * (f (↑p i) (x i) * ∏ x_1 ∈ Finset.univ.erase i, f (↑p x_1) (x x_1))) -/ ring
lemma S1f (i x) : S1 s f f i x=Sl s f x := by simpa using S1v (s:=s) (f:=f) (fun _ => 1) i x
def DI (f g : Space → ℝ) := CC (fun x => f x*f x) (fun x => g x*g x)
def EX (f g : Space → ℝ) := CC (fun x => f x*g x) (fun x => g x*f x)
lemma ON.two (h : ON s f) (i j) : HI volume (fun x => 1/‖x i-x j‖*Sl s f x^2) (∑ p : GG s, (DI (f (p.1 i)) (f (p.1 j))-if s (p.1 i)=s (p.1 j) then EX (f (p.1 i)) (f (p.1 j)) else 0)) := by
  by_cases ne : i=j
  --> ne : i = j
  · simp [ne,HI,DI,EX]
  --> ne : ¬i = j
  refine (dsum (s:=s) (A:=fun p x => (∏ k, f (p.1 k) (x k))*(1/‖x i-x j‖)) (B:=fun p x => ∏ k, f (p.1 k) (x k)) fun p q => (spect ![i,j] (by simp [Injective,Fin.forall_fin_two,ne,Ne.symm ne]) {i,j}ᶜ (by simp [Fin.exists_fin_two]; grind) ((hCC ((h.b (p.1 i)).mul (h.b ((p*q).1 i))) ((h.b (p.1 j)).mul (h.b ((p*q).1 j)))).mp (volume_preserving_finTwoArrow Space)) fun k => ((h.b (p.1 k)).mul (h.b ((p*q).1 k))).int).cg (fun x => ?_) rfl).cg (fun _ => ?_) (Finset.sum_congr rfl fun p _ => ?_)
  --> p q : ↥(GG s);  x : Cf n  ⊢ (long)
  · simp only [← Finset.prod_mul_prod_compl {i,j},Finset.prod_pair ne,Finset.prod_mul_distrib]; simp; /-> ⊢ ‖x i - x j‖⁻¹ * (f (↑p i) (x i) * f (↑p (↑q i)) (x i) * (f (↑p j) (x j) * f (↑p (↑q j)) (x j))) * ((∏ x_1 ∈ {j}ᶜ.erase i, f (↑p x_1) (x x_1)) * ∏ x_1 ∈ {j}ᶜ.erase i, f (↑p (↑q x_1)) (x x_1)) = (f (↑p i) (x i) * f (↑p j) (x j) * ∏ x_1 ∈ {j}ᶜ.erase i, f (↑p x_1) (x x_1)) * ‖x i - x j‖⁻¹ * (f (↑p (↑q i)) (x i) * f (↑p (↑q j)) (x j) * ∏ x_1 ∈ {j}ᶜ.erase i, f (↑p (↑q x_1)) (x x_1)) -/ ring
  --> x✝ : Cf n
  --> ⊢ (∑ p, sn p * ((∏ k, f (↑p k) (x✝ k)) * (1 / ‖x✝ i - x✝ j‖))) * ∑ p, sn p * ∏ k, f (↑p k) (x✝ k) = 1 / ‖x✝ i - x✝ j‖ * Sl s f x✝ ^ 2
  · simp only [← mul_assoc,← Finset.sum_mul,Sl]; /-> ⊢ (∑ i, sn i * ∏ k, f (↑i k) (x✝ k)) * (1 / ‖x✝ i - x✝ j‖) * ∑ p, sn p * ∏ k, f (↑p k) (x✝ k) = 1 / ‖x✝ i - x✝ j‖ * (∑ p, sn p * ∏ k, f (↑p k) (x✝ k)) ^ 2 -/ ring
  --> p : ↥(GG s);  x✝ : p ∈ Finset.univ
  --> ⊢ ∑ q, sn p * sn (p * q) * ((CC (fun x => f (↑p i) x * f (↑(p * q) i) x) fun x => f (↑p j) x * f (↑(p * q) j) x) * ∏ i ∈ {i, j}ᶜ, ∫ (y : Space), f (↑p i) y * f (↑(p * q) i) y) = DI (f (↑p i)) (f (↑p j)) - …
  simp only [h.pr]; rw [p.2 i,p.2 j]
  --> ⊢ ∑ x, sn p * sn (p * x) * ((CC (fun x_1 => f (↑p i) x_1 * f (↑(p * x) i) x_1) fun x_1 => f (↑p j) x_1 * f (↑(p * x) j) x_1) * if ∀ i_1 ∈ {i, j}ᶜ, i_1 = ↑x i_1 then 1 else 0) = DI (f (↑p i)) (f (↑p j)) - if s i = s j then EX (f (↑p i)) (f (↑p j)) else 0
  have K (q : GG s) (w : ∀ k∈({i,j}ᶜ : Finset _), k=q.1 k) : q=1 ∨ ∃ e : s i=s j, q=sw e := by
    simp at w
    --> w : ∀ (k : Fin n), ¬k = i → ¬k = j → k = ↑q k
    have a := @Equiv.injective _ _ q.1 (q.1 i) i
    --> a : ↑q (↑q i) = ↑q i → ↑q i = i
    have b := @Equiv.injective _ _ q.1 (q.1 j) j
    --> b : ↑q (↑q j) = ↑q j → ↑q j = j
    have c := @Equiv.injective _ _ q.1 i j
    --> c : ↑q i = ↑q j → i = j
    have wa := w (q.1 i)
    --> wa : ¬↑q i = i → ¬↑q i = j → ↑q i = ↑q (↑q i)
    have wb := w (q.1 j)
    --> wb : ¬↑q j = i → ¬↑q j = j → ↑q j = ↑q (↑q j)
    by_cases z : q.1 i=i
    --> z : ↑q i = i
    · left; refine Subtype.ext (Equiv.ext fun k => ?_); simp; /-> k : Fin n  ⊢ ↑q k = k -/ grind
    --> z : ¬↑q i = i
    · right; refine ⟨by have := q.2 i; grind,Subtype.ext (Equiv.ext fun k => ?_)⟩; simp only [sw]; /-> k : Fin n  ⊢ ↑q k = (Equiv.swap i j) k -/ grind
  by_cases e : s i=s j
  --> e : s i = s j
  · rw [Fintype.sum_eq_add 1 (sw e) (fun z => ne (by simpa [sw] using congrArg (·.1 i) z)) fun q z => by rw [if_neg fun w => (K q w).elim z.1 fun k => z.2 k.2]; /-> q : ↥(GG s);  z : q ≠ 1 ∧ q ≠ sw e  ⊢ sn p * sn (p * q) * ((CC (fun x => f (↑p i) x * f (↑(p * q) i) x) fun x => f (↑p j) x * f (↑(p * q) j) x) * 0) = 0 -/ simp]
    --> ⊢ sn p * sn (p * 1) * ((CC (fun x => f (↑p i) x * f (↑(p * 1) i) x) fun x => f (↑p j) x * f (↑(p * 1) j) x) * if ∀ i_1 ∈ {i, j}ᶜ, i_1 = ↑1 i_1 then 1 else 0) + sn p * sn (p * sw e) * ((CC (fun x => f (↑p i) x * f (↑(p * sw e) i) x) fun x => f (↑p j) x * f (↑(p * sw e) j) x) * if ∀ i_1 ∈ {i, j}ᶜ, i_1 = ↑(sw e) i_1 then 1 else 0) = …
    rw [if_pos (by simp),if_pos (by simp [sw]; grind),snw _ _ ne]
    --> ⊢ sn p * sn (p * 1) * (… * 1) + sn p * -sn p * (… * 1) = …
    simp [sn2,e,sw,DI,EX,sub_eq_add_neg]
  --> e : ¬s i = s j
  · rw [Fintype.sum_eq_single 1 fun q z => by rw [if_neg fun w => (K q w).elim z fun k => e k.1]; /-> q : ↥(GG s);  z : q ≠ 1  ⊢ sn p * sn (p * q) * ((CC (fun x => f (↑p i) x * f (↑(p * q) i) x) fun x => f (↑p j) x * f (↑(p * q) j) x) * 0) = 0 -/ simp]
    --> ⊢ sn p * sn (p * 1) * ((CC (fun x => f (↑p i) x * f (↑(p * 1) i) x) fun x => f (↑p j) x * f (↑(p * 1) j) x) * if ∀ i_1 ∈ {i, j}ᶜ, i_1 = ↑1 i_1 then 1 else 0) = …
    simp [sn2,e,DI]
def h1 (f : Space → ℝ) := (∫ x, kin f x)-18*∑ A, NN (fun x => f x*f x) (RR A)
lemma ON.state [NeZero n] (h : ON s f) {up} (u : ∀ i j : Fin n, (i.1<up ↔ j.1<up) → s i=s j) : ∃ F, (molecule n up nuclei).IsState F ∧ (molecule n up nuclei).energy F=∑ i, h1 (f i)+1/2*∑ i, ∑ j, (DI (f i) (f j)-if s i=s j then EX (f i) (f j) else 0)+162*rep RR := by
  have O := h.one f f (v:=fun _ => 1) (fun i j => ((h.b i).mul (h.b j)).int) (fun i => by simp [h.o]) 0
  --> O : HI volume (fun x => S1 s f f 0 x * S1 s f f 0 x) (∑ p, 1)
  simp only [S1f,← sq] at O
  --> O : HI volume (fun x => Sl s f x ^ 2) (∑ p, 1)
  obtain ⟨c,hc⟩ : ∃ c : ℝ, c^2*(Fintype.card (GG s))=1 := ⟨(√(Fintype.card (GG s)))⁻¹,by simp⟩
  have sm := h.sm
  --> sm : ∀ (i : Fin n), ContDiff ℝ (↑⊤) (f i)
  refine ⟨fun x => c*Sl s f x,⟨contDiff_const.mul (.sum fun p _ => contDiff_const.mul (contDiff_prod fun i _ => (sm _).comp (contDiff_apply ℝ Space i))),?_,?_,((O.mul (c^2)).cg (fun x => by ring) (by simpa using hc)).2⟩,?_⟩
  --> ⊢ HasCompactSupport fun x => c * Sl s f x
  · refine .intro (isCompact_univ_pi fun _ => isCompact_iUnion fun k => (h.b k).c) fun x z => ?_
    --> x : Fin n → Space;  z : x ∉ univ.pi fun x => ⋃ i, tsupport (f i)  ⊢ c * Sl s f x = 0
    simp only [mem_univ_pi,mem_iUnion,not_forall,not_exists] at z
    --> z : ∃ x_1, ∀ (x_2 : Fin n), x x_1 ∉ tsupport (f x_2)
    obtain ⟨i,z⟩ := z
    --> i : Fin n;  z : ∀ (x_1 : Fin n), x i ∉ tsupport (f x_1)
    exact mul_eq_zero_of_right _ (Finset.sum_eq_zero fun p _ => mul_eq_zero_of_right _ (Finset.prod_eq_zero (Finset.mem_univ i) (image_eq_zero_of_notMem_tsupport (z _))))
  --> ⊢ (molecule n up nuclei).Allowed fun x => c * Sl s f x
  · intro i j ne e x
    --> i j : Fin n;  ne : i ≠ j;  e : ↑i < up ↔ ↑j < up;  x : Fin n → Space
    --> ⊢ (fun x => c * Sl s f x) (x ∘ ⇑(Equiv.swap i j)) = -(fun x => c * Sl s f x) x
    simp only [Sl]; rw [← mul_neg,← Finset.sum_neg_distrib]; congr 1
    --> ⊢ ∑ p, sn p * ∏ i_1, f (↑p i_1) ((x ∘ ⇑(Equiv.swap i j)) i_1) = ∑ x_1, -(sn x_1 * ∏ i, f (↑x_1 i) (x i))
    refine Fintype.sum_equiv (Equiv.mulRight (sw (u i j e))) _ _ fun p => ?_
    --> p : ↥(GG s)
    --> ⊢ … = -(sn ((Equiv.mulRight (sw ⋯)) p) * ∏ i_1, f (↑((Equiv.mulRight (sw ⋯)) p) i_1) (x i_1))
    simp only [Equiv.coe_mulRight,snw _ _ ne,neg_mul,neg_neg]; congr 1
    --> ⊢ ∏ i_1, f (↑p i_1) ((x ∘ ⇑(Equiv.swap i j)) i_1) = ∏ i_1, f (↑(p * sw ⋯) i_1) (x i_1)
    exact Fintype.prod_equiv (Equiv.swap i j) _ _ (by simp [sw])
  --> ⊢ ((molecule n up nuclei).energy fun x => c * Sl s f x) = …
  let d := fun k i y => fderiv ℝ (f i) y (ee k)
  have db (k i) : BC (d k i) := bc (((sm i).continuous_fderiv (by simp)).clm_apply continuous_const) ((h.b i).c.fderiv_apply ℝ _)
  have D (x i k) : fderiv ℝ (fun x => c*Sl s f x) x (Pi.single i (EuclideanSpace.single k 1))=c*S1 s f (d k) i x := by
    have := ((HasFDerivAt.fun_sum (u:=.univ) fun (p : GG s) _ => (HasFDerivAt.finset_prod (u:=.univ) fun j _ => ((sm (p.1 j)).differentiable (by simp) _).hasFDerivAt.comp x (hasFDerivAt_apply (𝕜:=ℝ) j x)).const_mul (sn p)).const_mul c).fderiv
    --> this : fderiv ℝ (fun y => c * ∑ i, sn i * ∏ i_1, (f (↑i i_1) ∘ fun f => f i_1) y) x = c • ∑ i, sn i • ∑ i_1, (∏ j ∈ Finset.univ.erase i_1, (f (↑i j) ∘ fun f => f j) x) • fderiv ℝ (f (↑i i_1)) (x i_1) ∘SL ContinuousLinearMap.proj i_1
    refine (DFunLike.congr_fun this _).trans ?_
    --> ⊢ (c • ∑ i, sn i • ∑ i_1, (∏ j ∈ Finset.univ.erase i_1, (f (↑i j) ∘ fun f => f j) x) • fderiv ℝ (f (↑i i_1)) (x i_1) ∘SL ContinuousLinearMap.proj i_1) … = c * S1 s f (d k) i x
    simp only [ContinuousLinearMap.smul_apply,ContinuousLinearMap.sum_apply,smul_eq_mul,S1]
    --> ⊢ c * ∑ x_1, sn x_1 * ∑ x_2, (∏ j ∈ Finset.univ.erase x_2, (f (↑x_1 j) ∘ fun f => f j) x) * (fderiv ℝ (f (↑x_1 x_2)) (x x_2) ∘SL ContinuousLinearMap.proj x_2) … = c * ∑ p, sn p * (d k (↑p i) (x i) * ∏ k ∈ Finset.univ.erase i, f (↑p k) (x k))
    congr 1; refine Finset.sum_congr rfl fun p _ => congrArg _ ?_
    --> p : ↥(GG s);  x✝ : p ∈ Finset.univ
    --> ⊢ ∑ x_1, (∏ j ∈ Finset.univ.erase x_1, (f (↑p j) ∘ fun f => f j) x) * (fderiv ℝ (f (↑p x_1)) (x x_1) ∘SL ContinuousLinearMap.proj x_1) … = d k (↑p i) (x i) * …
    rw [Fintype.sum_eq_single i fun j z => by simp [z]]; /-> ⊢ (∏ j ∈ Finset.univ.erase i, (f (↑p j) ∘ fun f => f j) x) * (fderiv ℝ (f (↑p i)) (x i) ∘SL ContinuousLinearMap.proj i) … = … -/ simp [d,ee,mul_comm]
  have T (i k) := h.one (d k) (d k) (fun i j => ((db k i).mul (db k j)).int) (fun _ => rfl) i
  --> T : ∀ (i : Fin n) (k : Fin 3), HI volume (fun x => S1 s f (d k) i x * S1 s f (d k) i x) (∑ p, ∫ (x : Space), d k (↑p i) x * d k (↑p i) x)
  have V (i A) := h.one (fun k y => 1/‖y-RR A‖*f k y) f (v:=fun k => NN (fun x => f k x*f k x) (RR A)) (fun i j => by simpa only [mul_assoc] using (hNN ((h.b i).mul (h.b j)) _).1) (fun _ => by simp only [NN,mul_assoc]) i
  --> V : ∀ (i : Fin n) (A : Fin 13), HI volume (fun x => S1 s f (fun k y => 1 / ‖y - RR A‖ * f k y) i x * S1 s f f i x) (∑ p, NN (fun x => f (↑p i) x * f (↑p i) x) (RR A))
  simp only [S1v,S1f,mul_assoc,← sq (Sl s f _)] at V
  --> V : ∀ (i : Fin n) (A : Fin 13), HI volume (fun x => 1 / ‖x i - RR A‖ * Sl s f x ^ 2) …
  have Te (i) : ∫ x, kin (f i) x=1/2*∑ k, ∫ x, d k i x*d k i x := (((HI.all fun k => hi ((db k i).mul (db k i)).int).mul _).cg (fun x => by simp only [kin,Fin.sum_univ_three,d]; ring) rfl).2
  have W (i) := (((HI.all (T i)).mul (1/2)).sub ((HI.all (V i)).mul 18)).cg (b:=∑ p : GG s, h1 (f (p.1 i))) (fun _ => rfl) (by
    --> i : Fin n
    --> ⊢ (1 / 2 * ∑ i_1, ∑ p, ∫ (x : Space), d i_1 (↑p i) x * d i_1 (↑p i) x) - 18 * ∑ i_1, ∑ p, NN (fun x => f (↑p i) x * f (↑p i) x) (RR i_1) = ∑ p, h1 (f (↑p i))
    simp only [h1,Te,Finset.sum_sub_distrib,← Finset.mul_sum]; /-> ⊢ … = (1 / 2 * ∑ i_1, ∑ k, ∫ (x : Space), d k (↑i_1 i) x * d k (↑i_1 i) x) - 18 * ∑ i_1, ∑ A, NN (fun x => f (↑i_1 i) x * f (↑i_1 i) x) (RR A) -/ congr 2 <;> exact Finset.sum_comm)
  --> W : ∀ (i : Fin n), HI volume (fun x => 1 / 2 * ∑ i_1, S1 s f (d i_1) i x * S1 s f (d i_1) i x - 18 * ∑ i_1, 1 / ‖x i - RR i_1‖ * Sl s f x ^ 2) (∑ p, h1 (f (↑p i)))
  refine (((((HI.all W).add ((HI.all fun i => HI.all (h.two i)).mul (1/2))).add (O.mul (162*rep RR))).mul (c^2)).cg (fun x => ?_) ?_).2
  --> x : Cf n
  --> ⊢ c ^ 2 * (∑ i, (1 / 2 * ∑ i_1, S1 s f (d i_1) i x * S1 s f (d i_1) i x - 18 * ∑ i_1, 1 / ‖x i - RR i_1‖ * Sl s f x ^ 2) + 1 / 2 * ∑ i, ∑ i_1, 1 / ‖x i - x i_1‖ * Sl s f x ^ 2 + 162 * rep RR * Sl s f x ^ 2) = kinetic (molecule n up nuclei).mass (fun x => c * Sl s f x) x + (molecule n up nuclei).potential x * (fun x => c * Sl s f x) x ^ 2
  · rw [pot]; generalize rep RR=z
    --> z : ℝ
    --> ⊢ c ^ 2 * (… + 162 * z * Sl s f x ^ 2) = … + (1 / 2 * rep x - 18 * ∑ i, ∑ A, 1 / ‖x i - RR A‖ + 162 * z) * (fun x => c * Sl s f x) x ^ 2
    simp only [kinetic,D,molecule,mul_pow,← sq,Finset.sum_sub_distrib,← Finset.sum_mul,← Finset.sum_div,← Finset.mul_sum,rep]; /-> ⊢ c ^ 2 * (1 / 2 * ∑ i, ∑ x_1, S1 s f (d x_1) i x ^ 2 - 18 * ((∑ i, ∑ i_1, 1 / ‖x i - RR i_1‖) * Sl s f x ^ 2) + 1 / 2 * ((∑ i, ∑ i_1, 1 / ‖x i - x i_1‖) * Sl s f x ^ 2) + 162 * z * Sl s f x ^ 2) = (c ^ 2 * ∑ i, ∑ i_1, S1 s f (d i_1) i x ^ 2) / (2 * 1) + (1 / 2 * ∑ i, ∑ j, 1 / ‖x i - x j‖ - 18 * ∑ i, ∑ A, 1 / ‖x i - RR A‖ + 162 * z) * (c ^ 2 * Sl s f x ^ 2) -/ ring
  --> ⊢ c ^ 2 * (∑ i, ∑ p, h1 (f (↑p i)) + 1 / 2 * ∑ i, ∑ i_1, ∑ p, (DI (f (↑p i)) (f (↑p i_1)) - if s (↑p i) = s (↑p i_1) then EX (f (↑p i)) (f (↑p i_1)) else 0) + 162 * rep RR * ∑ p, 1) = …
  have a (v : Fin n → ℝ) : ∑ i, ∑ p : GG s, v (p.1 i)=Fintype.card (GG s)*∑ i, v i := by rw [Finset.sum_comm]; /-> ⊢ ∑ y, ∑ x, v (↑y x) = ↑(Fintype.card ↥(GG s)) * ∑ i, v i -/ simp [Equiv.sum_comp]
  have b (v : Fin n → Fin n → ℝ) : ∑ i, ∑ j, ∑ p : GG s, v (p.1 i) (p.1 j)=Fintype.card (GG s)*∑ i, ∑ j, v i j := by
    rw [Finset.sum_comm_cycle]; /-> ⊢ ∑ z, ∑ x, ∑ y, v (↑z x) (↑z y) = ↑(Fintype.card ↥(GG s)) * ∑ i, ∑ j, v i j -/ simp [Equiv.sum_comp _ (v _),Equiv.sum_comp _ (fun i => ∑ j, v i j)]
  rw [a (fun i => h1 (f i)),b fun i j => DI (f i) (f j)-if s i=s j then EX (f i) (f j) else 0]
  --> ⊢ c ^ 2 * (↑(Fintype.card ↥(GG s)) * ∑ i, h1 (f i) + 1 / 2 * (↑(Fintype.card ↥(GG s)) * …) + 162 * rep RR * ∑ p, 1) = ∑ i, h1 (f i) + 1 / 2 * ∑ i, ∑ j, (DI (f i) (f j) - if s i = s j then EX (f i) (f j) else 0) + 162 * rep RR
  conv_rhs => rw [← one_mul (_+_)]; arg 1; rw [← hc]
  --> ⊢ … = c ^ 2 * ↑(Fintype.card ↥(GG s)) * (… + 162 * rep RR)
  simp only [Finset.sum_const,Finset.card_univ,nsmul_eq_mul]; /-> ⊢ c ^ 2 * (… + 162 * rep RR * (↑(Fintype.card ↥(GG s)) * 1)) = … -/ ring
end
end
noncomputable section
open MeasureTheory Set Filter Topology Metric
open scoped ENNReal
set_option maxHeartbeats 1000000
open Numerics Function
structure CV (F : ℕ → ℝ → ℝ) (f : ℝ → ℝ) : Prop where
  c : ∀ n, Continuous (F n)
  b : ∃ C, ∀ n, ∀ r∈Ioo (0:ℝ) 3.55, ‖F n r‖ ≤ C
  t : ∀ r∈Ioo (0:ℝ) 3.55, Tendsto (F · r) atTop (𝓝 (f r))
structure Ra (f : ℝ → ℝ) : Prop where
  s : Sm f
  z : ∀ᶠ r in 𝓝 0, f r=0
  o : ∀ r, 3.55<r → f r=0
def rp (f g : ℝ → ℝ) := ∫ r, r^2*(f r*g r) ∂nu
def rd (f : ℝ → ℝ) (r : ℝ) := r*deriv f r
def kk (l : ℕ) (r s : ℝ) := r^2*s^2*(min r s^l/max r s^(l+1))
def JJ (l : ℕ) (f g : ℝ → ℝ) := ∫ p, f p.1*g p.2*kk l p.1 p.2 ∂nu.prod nu
def E1 (c : ℝ) (f : ℝ → ℝ) := ∫ r, 1/2*(rd f r*rd f r)+(c-18*r)*(f r*f r) ∂nu
def E2 (R : ℕ → ℝ → ℝ) := ∑ a∈Finset.range 5, ∑ b∈Finset.range 5, (2*(1+2*an a)*(1+2*an b)*JJ 0 (fun r => R a r*R a r) (fun r => R b r*R b r)-∑ l∈Finset.range 3, xc l a b*JJ l (fun r => R a r*R b r) (fun r => R a r*R b r))
def EA (R : ℕ → ℝ → ℝ) := 2*∑ a∈Finset.range 5, (1+2*an a)*E1 (an a) (R a)+E2 R
lemma nua : ∀ᵐ r ∂nu, r∈Ioo (0:ℝ) 3.55 := by rw [nu,← restrict_Ioo_eq_restrict_Ioc]; /-> ⊢ ∀ᵐ (r : ℝ) ∂volume.restrict (Ioo 0 3.55), r ∈ Ioo 0 3.55 -/ exact ae_restrict_mem measurableSet_Ioo
lemma hpow (n : ℕ) {r : ℝ} (h : 0 ≤ r) : HI (volume.restrict (Ioc 0 r)) (fun t : ℝ => t^n) (r^(n+1)/(n+1)) := ⟨(continuous_pow n).integrableOn_Ioc,by rw [← intervalIntegral.integral_of_le h]; /-> ⊢ ∫ (x : ℝ) in 0..r, x ^ n = r ^ (n + 1) / (↑n + 1) -/ simp⟩
lemma hmo (n : ℕ) : HI nu (fun t => t^n) (mo n) := hpow n (by norm_num)
lemma hjm (l i j : ℕ) : HI (nu.prod nu) (fun p => p.1^i*p.2^j*kk l p.1 p.2) (jm l i j) := by
  let K := fun (i j : ℕ) (r s : ℝ) => if 0<s ∧ s ≤ r then r^(i+2)/r^(l+1)*s^(j+l+2) else 0
  have A (i j : ℕ) : HI (nu.prod nu) (fun p => K i j p.1 p.2) (1/(j+l+3)*mo (i+j+4)) := by
    have m := (hmo (i+j+4)).mul (1/(j+l+3))
    --> m : HI nu (fun x => 1 / (↑j + ↑l + 3) * x ^ (i + j + 4)) (1 / (↑j + ↑l + 3) * mo (i + j + 4))
    rw [← m.2]; refine mix (nua.mono fun r h => ?_) (Measurable.ite ((measurableSet_lt measurable_const measurable_snd).inter (measurableSet_le measurable_snd measurable_fst)) (by fun_prop) (by fun_prop)) (fun r s => ?_) m.1
    --> r : ℝ;  h : r ∈ Ioo 0 3.55  ⊢ HI nu (K i j r) (1 / (↑j + ↑l + 3) * r ^ (i + j + 4))
    · have p := (hpow (j+l+2) h.1.le).mul (r^(i+2)/r^(l+1))
      --> p : HI (volume.restrict (Ioc 0 r)) (fun x => r ^ (i + 2) / r ^ (l + 1) * x ^ (j + l + 2)) (r ^ (i + 2) / r ^ (l + 1) * (r ^ (j + l + 2 + 1) / (↑(j + l + 2) + 1)))
      rw [show K i j r=(Ioc 0 r).indicator fun s => r^(i+2)/r^(l+1)*s^(j+l+2) by ext; /-> ⊢ K i j r x✝ = (Ioc 0 r).indicator (fun s => r ^ (i + 2) / r ^ (l + 1) * s ^ (j + l + 2)) x✝ -/ simp [K,indicator]]
      --> ⊢ HI nu ((Ioc 0 r).indicator fun s => r ^ (i + 2) / r ^ (l + 1) * s ^ (j + l + 2)) …
      rw [HI,integrable_indicator_iff measurableSet_Ioc,integral_indicator measurableSet_Ioc,IntegrableOn,Measure.restrict_restrict_of_subset (Ioc_subset_Ioc_right h.2.le),p.2]
      --> ⊢ Integrable (fun s => …) (volume.restrict (Ioc 0 r)) ∧ r ^ (i + 2) / r ^ (l + 1) * (r ^ (j + l + 2 + 1) / (↑(j + l + 2) + 1)) = 1 / (↑j + ↑l + 3) * r ^ (i + j + 4)
      refine ⟨p.1,?_⟩; have := h.1; push_cast; field_simp; /-> this : 0 < r  ⊢ r ^ (i + 2) * r ^ (j + l + 2 + 1) * (↑j + ↑l + 3) = r ^ (l + 1) * (↑j + ↑l + 2 + 1) * r ^ (i + j + 4) -/ ring
    --> r s : ℝ  ⊢ 0 ≤ K i j r s
    · simp only [K]; split_ifs with h
      --> h : 0 < s ∧ s ≤ r  ⊢ 0 ≤ r ^ (i + 2) / r ^ (l + 1) * s ^ (j + l + 2)
      · have := h.1; have := this.trans_le h.2; /-> this✝ : 0 < s;  this : 0 < r -/ positivity
      --> h : ¬(0 < s ∧ s ≤ r)  ⊢ 0 ≤ 0
      · rfl
  have B := (A i j).add ⟨(A j i).1.swap,(integral_prod_swap _).trans (A j i).2⟩
  --> B : HI (nu.prod nu) (fun x => K i j x.1 x.2 + ((fun p => K j i p.1 p.2) ∘ Prod.swap) x) (1 / (↑j + ↑l + 3) * mo (i + j + 4) + 1 / (↑i + ↑l + 3) * mo (j + i + 4))
  have e : (fun p : ℝ×ℝ => K i j p.1 p.2+K j i p.2 p.1)=ᵐ[nu.prod nu] fun p => p.1^i*p.2^j*kk l p.1 p.2 := by
    have : ∀ᵐ p ∂nu.prod nu, p.2≠p.1 := (Measure.ae_prod_iff_ae_ae (isOpen_ne_fun continuous_snd continuous_fst).measurableSet).2 (.of_forall fun r => Measure.ae_ne _ r)
    filter_upwards [this,Measure.quasiMeasurePreserving_fst.ae nua,Measure.quasiMeasurePreserving_snd.ae nua]
    --> ⊢ ∀ (a : ℝ × ℝ), a.2 ≠ a.1 → a.1 ∈ Ioo 0 3.55 → a.2 ∈ Ioo 0 3.55 → K i j a.1 a.2 + K j i a.2 a.1 = a.1 ^ i * a.2 ^ j * kk l a.1 a.2
    rintro p n ⟨a,-⟩ ⟨b,-⟩
    --> p : ℝ × ℝ;  n : p.2 ≠ p.1;  a : 0 < p.1;  b : 0 < p.2
    --> ⊢ K i j p.1 p.2 + K j i p.2 p.1 = p.1 ^ i * p.2 ^ j * kk l p.1 p.2
    rcases n.lt_or_gt with h|h <;> simp [K,kk,a,b,h.le,h.not_ge] <;> ring
  exact ⟨B.1.congr e,(integral_congr_ae e).symm.trans (B.2.trans (by rw [jm]; /-> ⊢ 1 / (↑j + ↑l + 3) * mo (i + j + 4) + 1 / (↑i + ↑l + 3) * mo (j + i + 4) = mo (i + j + 4) * (1 / (↑i + ↑l + 3) + 1 / (↑j + ↑l + 3)) -/ ring_nf))⟩
section
variable {F G : ℕ → ℝ → ℝ} {f g : ℝ → ℝ}
lemma CV.mul (h : CV F f) (k : CV G g) : CV (fun n r => F n r*G n r) (fun r => f r*g r) := ⟨fun n => (h.c n).mul (k.c n),⟨_,fun n r z => norm_mul_le_of_le (h.b.choose_spec n r z) (k.b.choose_spec n r z)⟩,fun r z => (h.t r z).mul (k.t r z)⟩
lemma CV.add (h : CV F f) (k : CV G g) : CV (fun n r => F n r+G n r) (fun r => f r+g r) := ⟨fun n => (h.c n).add (k.c n),⟨_,fun n r z => norm_add_le_of_le (h.b.choose_spec n r z) (k.b.choose_spec n r z)⟩,fun r z => (h.t r z).add (k.t r z)⟩
lemma cvf (f : ℝ → ℝ) (h : Continuous f) : CV (fun _ => f) f := ⟨fun _ => h,((isCompact_Icc (a:=(0:ℝ)) (b:=3.55)).exists_bound_of_continuousOn h.continuousOn).imp fun _ k _ r z => k r (Ioo_subset_Icc_self z),fun _ _ => tendsto_const_nhds⟩
lemma cvc {C : ℕ → ℝ} {c} (h : Tendsto C atTop (𝓝 c)) : CV (fun n _ => C n) (fun _ => c) := ⟨fun _ => continuous_const,Exists.imp (fun _ k n _ _ => k ⟨n,rfl⟩) h.norm.bddAbove_range,fun _ _ => h⟩
lemma CV.int (h : CV F f) : Tendsto (fun n => ∫ r, F n r ∂nu) atTop (𝓝 (∫ r, f r ∂nu)) := tendsto_integral_of_dominated_convergence _ (fun n => (h.c n).aestronglyMeasurable) (integrable_const h.b.choose) (fun n => nua.mono (h.b.choose_spec n)) (nua.mono h.t)
lemma CV.jj (h : CV F f) (k : CV G g) (l) : Tendsto (fun n => JJ l (F n) (G n)) atTop (𝓝 (JJ l f g)) := by
  have I := (hjm l 0 0).1
  --> I : Integrable (fun p => p.1 ^ 0 * p.2 ^ 0 * kk l p.1 p.2) (nu.prod nu)
  simp only [pow_zero,one_mul] at I
  --> I : Integrable (fun p => kk l p.1 p.2) (nu.prod nu)
  have a := ((Measure.quasiMeasurePreserving_fst (ν:=nu)).ae nua).and (Measure.quasiMeasurePreserving_snd.ae nua)
  --> a : ∀ᵐ (x : ℝ × ℝ) ∂nu.prod nu, x.1 ∈ Ioo 0 3.55 ∧ x.2 ∈ Ioo 0 3.55
  exact tendsto_integral_of_dominated_convergence _ (fun n => ((h.c n).fst'.mul (k.c n).snd').aestronglyMeasurable.mul I.1) (I.norm.const_mul (h.b.choose*k.b.choose)) (fun n => a.mono fun p z => norm_mul_le_of_le (norm_mul_le_of_le (h.b.choose_spec n _ z.1) (k.b.choose_spec n _ z.2)) le_rfl) (a.mono fun p z => ((h.t _ z.1).mul (k.t _ z.2)).mul_const _)
structure AP (F : ℕ → ℝ → ℝ) (f : ℝ → ℝ) : Prop where
  r : ∀ n, Ra (F n)
  s : Sm f
  v : CV F f
  d : CV (fun n => rd (F n)) (rd f)
lemma AP.ip (h : AP F f) (k : AP G g) : Tendsto (fun n => rp (F n) (G n)) atTop (𝓝 (rp f g)) := ((cvf _ (continuous_pow 2)).mul (h.v.mul k.v)).int
lemma AP.mul (h : AP F f) {C : ℕ → ℝ} {c} (k : Tendsto C atTop (𝓝 c)) : AP (fun n r => C n*F n r) (fun r => c*f r) := by
  refine ⟨fun n => ⟨contDiff_const.mul (h.r n).s,(h.r n).z.mono fun r z => by simp [z],fun r z => by simp [(h.r n).o r z]⟩,contDiff_const.mul h.s,(cvc k).mul h.v,?_⟩
  --> ⊢ CV (fun n => rd fun r => C n * F n r) (rd fun r => c * f r)
  convert (cvc k).mul h.d using 1 <;> ext <;> simp [rd,mul_left_comm]
lemma AP.sub (h : AP F f) (k : AP G g) : AP (fun n r => F n r-G n r) (fun r => f r-g r) := by
  have m := cvf (fun _ => -1) continuous_const
  --> m : CV (fun x x_1 => -1) fun x => -1
  have D {f g : ℝ → ℝ} (a : Sm f) (b : Sm g) : rd (fun r => f r-g r)=fun r => rd f r+ -1*rd g r := by
    ext r; simp only [rd,deriv_fun_sub (a.differentiable (by simp) r) (b.differentiable (by simp) r)]; /-> r : ℝ  ⊢ r * (deriv f r - deriv g r) = r * deriv f r + -1 * (r * deriv g r) -/ ring
  refine ⟨fun n => ⟨(h.r n).s.sub (k.r n).s,((h.r n).z.and (k.r n).z).mono fun r z => by simp [z],fun r z => by simp [(h.r n).o r z,(k.r n).o r z]⟩,h.s.sub k.s,by simpa [sub_eq_add_neg] using h.v.add (m.mul k.v),?_⟩
  --> ⊢ CV (fun n => rd fun r => F n r - G n r) (rd fun r => f r - g r)
  simpa only [D h.s k.s,D (h.r _).s (k.r _).s] using h.d.add (m.mul k.d)
lemma apx (h : Sm g) : ∃ F, AP F fun r => (3.55-r)*g r := by
  let T := fun t => Real.smoothTransition (t-1)
  have st : Sm T := Real.smoothTransition.contDiff.comp (by fun_prop)
  have T0 (t) (h : t<1) : T t=0 := Real.smoothTransition.zero_of_nonpos (by linarith)
  have T1 (t) (h : 2<t) : T t=1 := Real.smoothTransition.one_of_one_le (by linarith)
  have K (u : ℝ → ℝ) (c) (k : Continuous u) (e : ∀ t, 2<t → u t=c) : CV (fun n r => u (n*(r*(3.55-r)))) fun _ => c := by
    obtain ⟨C,b⟩ := (isCompact_Icc (a:=(0:ℝ)) (b:=2)).exists_bound_of_continuousOn k.continuousOn
    --> C : ℝ;  b : ∀ x ∈ Icc 0 2, ‖u x‖ ≤ C
    refine ⟨by fun_prop,⟨max C ‖c‖,fun n r z => ?_⟩,fun r z => tendsto_const_nhds.congr' (((tendsto_natCast_atTop_atTop.atTop_mul_const (mul_pos z.1 (sub_pos.2 z.2))).eventually_gt_atTop 2).mono fun n l => (e _ l).symm)⟩
    --> n : ℕ;  r : ℝ;  z : r ∈ Ioo 0 3.55  ⊢ ‖u (↑n * (r * (3.55 - r)))‖ ≤ max C ‖c‖
    have := mul_pos z.1 (sub_pos.2 z.2)
    --> this : 0 < r * (3.55 - r)
    rcases le_or_gt (n*(r*(3.55-r))) 2 with l|l
    --> l : ↑n * (r * (3.55 - r)) ≤ 2
    · exact le_max_of_le_left (b _ ⟨mul_nonneg n.cast_nonneg this.le,l⟩)
    --> l : 2 < ↑n * (r * (3.55 - r))
    · simp [e _ l]
  --> K : ∀ (u : ℝ → ℝ) (c : ℝ), Continuous u → (∀ (t : ℝ), 2 < t → u t = c) → CV (fun n r => u (↑n * (r * (3.55 - r)))) fun x => c
  have a := K T 1 st.continuous T1
  --> a : CV (fun n r => T (↑n * (r * (3.55 - r)))) fun x => 1
  have b := K (fun t => t*deriv T t) 0 (continuous_id.mul (st.continuous_deriv (by simp))) fun t l => by
    --> t : ℝ;  l : 2 < t  ⊢ t * deriv T t = 0
    have : T=ᶠ[𝓝 t] fun _ => 1 := (lt_mem_nhds l).mono T1
    --> this : T =ᶠ[𝓝 t] fun x => 1
    simp [this.deriv_eq]
  --> b : CV (fun n r => ↑n * (r * (3.55 - r)) * deriv T (↑n * (r * (3.55 - r)))) fun x => 0
  let f := fun r => (3.55-r)*g r
  have sf : Sm f := by fun_prop
  refine ⟨fun n r => T (n*(r*(3.55-r)))*f r,fun n => ⟨(st.comp (by fun_prop)).mul sf,?_,fun r z => ?_⟩,sf,by simpa using a.mul (cvf f sf.continuous),?_⟩
  --> n : ℕ  ⊢ ∀ᶠ (r : ℝ) in 𝓝 0, T (↑n * (r * (3.55 - r))) * f r = 0
  · have : ∀ᶠ r : ℝ in 𝓝 0, n*(r*(3.55-r))<1 := ContinuousAt.eventually_lt (by fun_prop) (by fun_prop) (by simp)
    exact this.mono fun r z => by simp [T0 _ z]
  --> n : ℕ;  r : ℝ;  z : 3.55 < r  ⊢ T (↑n * (r * (3.55 - r))) * f r = 0
  · rw [T0 _ ((mul_nonpos_of_nonneg_of_nonpos n.cast_nonneg (by nlinarith)).trans_lt one_pos),zero_mul]
  --> ⊢ CV (fun n => rd fun r => T (↑n * (r * (3.55 - r))) * f r) (rd fun r => (3.55 - r) * g r)
  convert (a.mul (cvf (rd f) (continuous_id.mul (sf.continuous_deriv (by simp))))).add (b.mul (cvf (fun r => (3.55-2*r)*g r) (by have := h.continuous; fun_prop))) using 1
  --> ⊢ … = fun n r => T (↑n * (r * (3.55 - r))) * rd f r + ↑n * (r * (3.55 - r)) * deriv T (↑n * (r * (3.55 - r))) * ((3.55 - 2 * r) * g r)
  · ext n r
    --> n : ℕ;  r : ℝ  ⊢ rd (fun r => T (↑n * (r * (3.55 - r))) * f r) r = …
    have := (((st.differentiable (by simp) _).hasDerivAt.comp r (((hasDerivAt_id' r).fun_mul ((hasDerivAt_id' r).const_sub 3.55)).const_mul (n:ℝ))).fun_mul (sf.differentiable (by simp) r).hasDerivAt).deriv
    --> this : deriv (fun i => (T ∘ fun y => ↑n * (y * (3.55 - y))) i * f i) r = deriv T (↑n * (r * (3.55 - r))) * (↑n * (1 * (3.55 - r) + r * -1)) * f r + (T ∘ fun y => ↑n * (y * (3.55 - y))) r * deriv f r
    refine (congrArg (r*·) this).trans ?_
    --> ⊢ r * (deriv T (↑n * (r * (3.55 - r))) * (↑n * (1 * (3.55 - r) + r * -1)) * f r + (T ∘ fun y => ↑n * (y * (3.55 - y))) r * deriv f r) = …
    simp only [rd,comp,show f r=(3.55-r)*g r from rfl]; /-> ⊢ r * (… * ((3.55 - r) * g r) + T (↑n * (r * (3.55 - r))) * deriv f r) = T (↑n * (r * (3.55 - r))) * (r * deriv f r) + … -/ ring
  --> ⊢ (rd fun r => (3.55 - r) * g r) = fun r => 1 * rd f r + 0 * ((3.55 - 2 * r) * g r)
  · simp [f]
def nr (f : ℝ → ℝ) (r : ℝ) := 1/√(rp f f)*f r
def sb (v f g : ℝ → ℝ) (r : ℝ) := v r-rp f g*g r
lemma AP.nrm (h : AP F f) (p : 0<rp f f) : AP (fun n => nr (F n)) (nr f) := h.mul (tendsto_const_nhds.div (h.ip h).sqrt (by positivity))
lemma AP.sbt {V v} (a : AP V v) (h : AP F f) (k : AP G g) : AP (fun n => sb (V n) (F n) (G n)) (sb v f g) := a.sub (k.mul (h.ip k))
lemma rpc (f g) : rp f g=rp g f := by simp [rp,mul_comm]
lemma rpn (f g) : rp (nr f) g=1/√(rp f f)*rp f g := by
  conv_rhs => arg 2; rw [rp]
  --> ⊢ rp (nr f) g = 1 / √(rp f f) * ∫ (r : ℝ), r ^ 2 * (f r * g r) ∂nu
  rw [← integral_const_mul,rp]; congr 1; ext; rw [nr]; /-> x✝ : ℝ  ⊢ x✝ ^ 2 * (1 / √(rp f f) * f x✝ * g x✝) = 1 / √(rp f f) * (x✝ ^ 2 * (f x✝ * g x✝)) -/ ring
lemma rps {v} (a : Ra v) (b : Ra g) {u} (c : Ra u) : rp (sb v f g) u=rp v u-rp f g*rp g u := by
  have I {f} (h : Ra f) : HI nu (fun r => r^2*(f r*u r)) (rp f u) := hi ((continuous_pow 2).mul (h.s.continuous.mul c.s.continuous)).integrableOn_Ioc
  exact (((I a).sub ((I b).mul _)).cg (fun r => by rw [sb]; ring) rfl).2
lemma AP.ev (h : AP F f) (p : 0<rp f f) : ∀ᶠ n in atTop, rp (nr (F n)) (nr (F n))=1 := ((h.ip h).eventually_const_lt p).mono fun n p => by
  --> ⊢ rp (nr (F n)) (nr (F n)) = 1
  rw [rpn,rpc _ (nr _),rpn]; field_simp; /-> ⊢ rp (F n) (F n) = √(rp (F n) (F n)) ^ 2 -/ rw [Real.sq_sqrt p.le]
end
def po (c : ℕ → ℝ) (r : ℝ) := ∑ i∈Finset.range 30, c i*r^i
lemma rpp (c d) : rp (po c) (po d)=∑ i∈Finset.range 30, ∑ j∈Finset.range 30, c i*d j*mo (i+j+2) :=
  ((HI.sum _ fun i _ => HI.sum _ fun j _ => (hmo _).mul _).cg (fun r => by rw [po,po,Finset.sum_mul_sum]; simp only [Finset.mul_sum]; congr! 2; ring) rfl).2
lemma pon {v c} (h : ∀ k, c k=1/√(∑ i∈Finset.range 30, ∑ j∈Finset.range 30, v i*v j*mo (i+j+2))*v k) : nr (po v)=po c := by
  ext r; /-> r : ℝ  ⊢ nr (po v) r = po c r -/ simp only [nr,rpp,po,h,mul_assoc,← Finset.mul_sum]
lemma pos' (v c d) : sb (po v) (po c) (po d)=po fun k => v k-(∑ i∈Finset.range 30, ∑ j∈Finset.range 30, c i*d j*mo (i+j+2))*d k := by
  ext r; rw [← rpp]; /-> r : ℝ  ⊢ sb (po v) (po c) (po d) r = po (fun k => v k - rp (po c) (po d) * d k) r -/ simp only [sb,po,sub_mul,Finset.sum_sub_distrib,mul_assoc,← Finset.mul_sum]
lemma rawa (a) : ∃ F, AP F (po (raw a)) := by
  convert apx (g:=fun r => ∑ j∈Finset.range 29, -p1 a (j+1)*∑ i∈Finset.range (j+1), r^i*3.55^(j+1-1-i)) (by fun_prop) using 4 with F r
  --> F : ℕ → ℝ → ℝ;  r : ℝ
  --> ⊢ po (raw a) r = (3.55 - r) * ∑ j ∈ Finset.range 29, -p1 a (j + 1) * ∑ i ∈ Finset.range (j + 1), r ^ i * 3.55 ^ (j + 1 - 1 - i)
  rw [po,Finset.sum_range_succ',Finset.mul_sum]
  --> ⊢ ∑ k ∈ Finset.range 29, raw a (k + 1) * r ^ (k + 1) + raw a 0 * r ^ 0 = ∑ i ∈ Finset.range 29, (3.55 - r) * (-p1 a (i + 1) * ∑ i_1 ∈ Finset.range (i + 1), r ^ i_1 * 3.55 ^ (i + 1 - 1 - i_1))
  simp only [raw,Nat.succ_ne_zero,if_true,if_false,pow_zero,mul_one,← sub_eq_add_neg,← Finset.sum_sub_distrib]
  --> ⊢ ∑ x ∈ Finset.range 29, (p1 a (x + 1) * r ^ (x + 1) - p1 a (x + 1) * 3.55 ^ (x + 1)) = …
  refine Finset.sum_congr rfl fun j _ => ?_
  --> j : ℕ;  x✝ : j ∈ Finset.range 29
  --> ⊢ p1 a (j + 1) * r ^ (j + 1) - p1 a (j + 1) * 3.55 ^ (j + 1) = (3.55 - r) * (-p1 a (j + 1) * ∑ i ∈ Finset.range (j + 1), r ^ i * 3.55 ^ (j + 1 - 1 - i))
  linear_combination -p1 a (j+1)*geom_sum₂_mul r 3.55 (j+1)
lemma EAp : EA (fun a => po (cc a))=Numerics.upper := by
  have P (c d r) : po c r*po d r=∑ i∈Finset.range 30, ∑ j∈Finset.range 30, c i*d j*r^(i+j) := by rw [po,po,Finset.sum_mul_sum]; congr! 2; /-> x✝¹ : ℕ;  a✝¹ : x✝¹ ∈ Finset.range 30;  x✝ : ℕ;  a✝ : x✝ ∈ Finset.range 30  ⊢ c x✝¹ * r ^ x✝¹ * (d x✝ * r ^ x✝) = c x✝¹ * d x✝ * r ^ (x✝¹ + x✝) -/ ring
  have D (c r) : rd (po c) r=po (fun i => i*c i) r := by
    have : HasDerivAt (po c) _ r := HasDerivAt.fun_sum fun i _ => (hasDerivAt_pow i r).const_mul (c i)
    --> this : HasDerivAt (po c) (∑ i ∈ Finset.range 30, c i * (↑i * r ^ (i - 1))) r
    rw [rd,this.deriv,Finset.mul_sum]; refine Finset.sum_congr rfl fun i _ => ?_
    --> i : ℕ;  x✝ : i ∈ Finset.range 30  ⊢ r * (c i * (↑i * r ^ (i - 1))) = (fun i => ↑i * c i) i * r ^ i
    cases i <;> simp; /-> x✝ : n✝ + 1 ∈ Finset.range 30  ⊢ r * (c (n✝ + 1) * ((↑n✝ + 1) * r ^ n✝)) = (↑n✝ + 1) * c (n✝ + 1) * r ^ (n✝ + 1) -/ ring
  have A (a) : E1 (an a) (po (cc a))=one a := by
    refine ((HI.sum _ fun i _ => HI.sum _ fun j _ => (((hmo _).mul _).sub ((hmo _).mul _)).mul _).cg (fun r => ?_) rfl).2
    --> r : ℝ
    --> ⊢ ∑ i ∈ Finset.range 30, ∑ i_1 ∈ Finset.range 30, cc a i * cc a i_1 * ((↑i * ↑i_1 / 2 + an a) * r ^ (i + i_1) - 18 * r ^ (i + i_1 + 1)) = 1 / 2 * (rd (po (cc a)) r * rd (po (cc a)) r) + (an a - 18 * r) * (po (cc a) r * po (cc a) r)
    simp only [D,P,Finset.mul_sum,← Finset.sum_add_distrib]; congr! 2; /-> a✝¹ : x✝¹ ∈ Finset.range 30;  a✝ : x✝ ∈ Finset.range 30  ⊢ cc a x✝¹ * cc a x✝ * ((↑x✝¹ * ↑x✝ / 2 + an a) * r ^ (x✝¹ + x✝) - 18 * r ^ (x✝¹ + x✝ + 1)) = 1 / 2 * (↑x✝¹ * cc a x✝¹ * (↑x✝ * cc a x✝) * r ^ (x✝¹ + x✝)) + (an a - 18 * r) * (cc a x✝¹ * cc a x✝ * r ^ (x✝¹ + x✝)) -/ ring
  have B (l a b c d) : JJ l (fun r => po (cc a) r*po (cc b) r) (fun r => po (cc c) r*po (cc d) r)=jj l a b c d := by
    refine ((HI.sum _ fun i _ => HI.sum _ fun j _ => (HI.sum _ fun k _ => HI.sum _ fun m _ => (hjm _ _ _).mul _)).cg (fun r => ?_) rfl).2
    --> r : ℝ × ℝ
    --> ⊢ ∑ i ∈ Finset.range 30, ∑ i_1 ∈ Finset.range 30, ∑ i_2 ∈ Finset.range 30, ∑ i_3 ∈ Finset.range 30, cc a i * cc b i_1 * (cc c i_2 * cc d i_3) * (r.1 ^ (i + i_1) * r.2 ^ (i_2 + i_3) * kk l r.1 r.2) = … r.1 * (fun r => po (cc c) r * po (cc d) r) r.2 * kk l r.1 r.2
    simp only [P]; rw [mul_assoc]; simp only [Finset.sum_mul]; simp only [Finset.mul_sum]; congr! 4; /-> a✝³ : x✝³ ∈ Finset.range 30;  a✝² : x✝² ∈ Finset.range 30;  a✝¹ : x✝¹ ∈ Finset.range 30;  a✝ : x✝ ∈ Finset.range 30  ⊢ cc a x✝³ * cc b x✝² * (cc c x✝¹ * cc d x✝) * (r.1 ^ (x✝³ + x✝²) * r.2 ^ (x✝¹ + x✝) * kk l r.1 r.2) = cc a x✝³ * cc b x✝² * r.1 ^ (x✝³ + x✝²) * (cc c x✝¹ * cc d x✝ * r.2 ^ (x✝¹ + x✝) * kk l r.1 r.2) -/ ring
  simp only [EA,E2,A,B,Numerics.upper]
def OR (R : ℕ → ℝ → ℝ) : Prop := (∀ a, Ra (R a)) ∧ ∀ a<5, ∀ b<5, (a<3 ↔ b<3) → rp (R a) (R b)=if a=b then 1 else 0
lemma trial (p : 0<rp (po v0) (po v0) ∧ 0<rp (po v1) (po v1) ∧ 0<rp (po v2) (po v2) ∧ 0<rp (po v3) (po v3) ∧ 0<rp (po v4) (po v4)) {E} (l : 13*Numerics.upper<E) : ∃ R, OR R ∧ 13*EA R<E := by
  obtain ⟨p0,p1,p2,p3,p4⟩ := p
  --> p0 : 0 < rp (po v0) (po v0);  p1 : 0 < rp (po v1) (po v1);  p2 : 0 < rp (po v2) (po v2)
  --> p3 : 0 < rp (po v3) (po v3);  p4 : 0 < rp (po v4) (po v4)
  choose F h using rawa
  --> F : ℕ → ℕ → ℝ → ℝ;  h : ∀ (a : ℕ), AP (F a) (po (raw a))
  have N {V v c} (a : AP V (po v)) (p : 0<rp (po v) (po v)) (e : nr (po v)=po c) : ∃ C, AP C (po c) ∧ (∀ᶠ n in atTop, rp (C n) (C n)=1) ∧ ∀ n u, rp (V n) u=0 → rp (C n) u=0 := ⟨_,e ▸ a.nrm p,a.ev p,fun n u z => by simp [rpn,z]⟩
  obtain ⟨C0,a0,e0,o0⟩ := N (c:=c0) (h 0) p0 (pon fun _ => rfl)
  --> C0 : ℕ → ℝ → ℝ;  a0 : AP C0 (po c0);  e0 : ∀ᶠ (n : ℕ) in atTop, rp (C0 n) (C0 n) = 1
  --> o0 : ∀ (n : ℕ) (u : ℝ → ℝ), rp (F 0 n) u = 0 → rp (C0 n) u = 0
  obtain ⟨C3,a3,e3,o3⟩ := N (c:=c3) (h 3) p3 (pon fun _ => rfl)
  --> C3 : ℕ → ℝ → ℝ;  a3 : AP C3 (po c3);  e3 : ∀ᶠ (n : ℕ) in atTop, rp (C3 n) (C3 n) = 1
  --> o3 : ∀ (n : ℕ) (u : ℝ → ℝ), rp (F 3 n) u = 0 → rp (C3 n) u = 0
  have b1 := (h 1).sbt (h 1) a0
  --> b1 : AP (fun n => sb (F 1 n) (F 1 n) (C0 n)) (sb (po (raw 1)) (po (raw 1)) (po c0))
  have b4 := (h 4).sbt (h 4) a3
  --> b4 : AP (fun n => sb (F 4 n) (F 4 n) (C3 n)) (sb (po (raw 4)) (po (raw 4)) (po c3))
  rw [pos'] at b1 b4
  --> b1 : AP … (po fun k => raw 1 k - (∑ i ∈ Finset.range 30, ∑ j ∈ Finset.range 30, raw 1 i * c0 j * mo (i + j + 2)) * c0 k)
  --> b4 : AP … (po fun k => raw 4 k - (∑ i ∈ Finset.range 30, ∑ j ∈ Finset.range 30, raw 4 i * c3 j * mo (i + j + 2)) * c3 k)
  obtain ⟨C1,a1,e1,o1⟩ := N (v:=v1) (c:=c1) b1 p1 (pon fun _ => rfl)
  --> C1 : ℕ → ℝ → ℝ;  a1 : AP C1 (po c1);  e1 : ∀ᶠ (n : ℕ) in atTop, rp (C1 n) (C1 n) = 1
  --> o1 : ∀ (n : ℕ) (u : ℝ → ℝ), rp (sb (F 1 n) (F 1 n) (C0 n)) u = 0 → rp (C1 n) u = 0
  obtain ⟨C4,a4,e4,o4⟩ := N (v:=v4) (c:=c4) b4 p4 (pon fun _ => rfl)
  --> C4 : ℕ → ℝ → ℝ;  a4 : AP C4 (po c4);  e4 : ∀ᶠ (n : ℕ) in atTop, rp (C4 n) (C4 n) = 1
  --> o4 : ∀ (n : ℕ) (u : ℝ → ℝ), rp (sb (F 4 n) (F 4 n) (C3 n)) u = 0 → rp (C4 n) u = 0
  have b := (h 2).sbt (h 2) a0
  --> b : AP (fun n => sb (F 2 n) (F 2 n) (C0 n)) (sb (po (raw 2)) (po (raw 2)) (po c0))
  have b2 := b.sbt (h 2) a1
  --> b2 : AP (fun n => sb (sb (F 2 n) (F 2 n) (C0 n)) (F 2 n) (C1 n)) (sb (sb (po (raw 2)) (po (raw 2)) (po c0)) (po (raw 2)) (po c1))
  rw [pos',pos'] at b2
  --> b2 : AP … (po fun k => raw 2 k - (∑ i ∈ Finset.range 30, ∑ j ∈ Finset.range 30, raw 2 i * c0 j * mo (i + j + 2)) * c0 k - (∑ i ∈ Finset.range 30, ∑ j ∈ Finset.range 30, raw 2 i * c1 j * mo (i + j + 2)) * c1 k)
  obtain ⟨C2,a2,e2,o2⟩ := N (v:=v2) (c:=c2) b2 p2 (pon fun _ => rfl)
  --> C2 : ℕ → ℝ → ℝ;  a2 : AP C2 (po c2);  e2 : ∀ᶠ (n : ℕ) in atTop, rp (C2 n) (C2 n) = 1
  --> o2 : ∀ (n : ℕ) (u : ℝ → ℝ), rp (sb (sb (F 2 n) (F 2 n) (C0 n)) (F 2 n) (C1 n)) u = 0 → rp (C2 n) u = 0
  let C := fun a : ℕ => if a=0 then C0 else if a=1 then C1 else if a=2 then C2 else if a=3 then C3 else C4
  have A (a) : AP (C a) (po (cc a)) := by unfold cc; simp only [C]; split_ifs; /-> h✝ : a = 0  ⊢ AP C0 (po fun k => c0 k) -/ exacts [a0,a1,a2,a3,a4]
  have M (a b) := (A a).v.mul (A b).v
  --> M : ∀ (a b : ℕ), CV (fun n r => C a n r * C b n r) fun r => po (cc a) r * po (cc b) r
  have T : Tendsto (fun n => EA (C · n)) atTop (𝓝 (EA fun a => po (cc a))) :=
    ((tendsto_finset_sum _ fun a _ => ((((cvf (fun _ => 1/2) continuous_const).mul ((A a).d.mul (A a).d)).add ((cvf (fun r => an a-18*r) (by fun_prop)).mul (M a a))).int).const_mul _).const_mul 2).add
      (tendsto_finset_sum _ fun a _ => tendsto_finset_sum _ fun b _ => (((M a a).jj (M b b) 0).const_mul _).sub (tendsto_finset_sum _ fun l _ => ((M a b).jj (M a b) l).const_mul _))
  rw [EAp] at T
  --> T : Tendsto (fun n => EA fun x => C x n) atTop (𝓝 Numerics.upper)
  obtain ⟨n,l,e0,e1,e2,e3,e4⟩ := (((T.const_mul 13).eventually_lt_const l).and (e0.and (e1.and (e2.and (e3.and e4))))).exists
  --> n : ℕ;  l : (13 * EA fun x => C x n) < E;  e0 : rp (C0 n) (C0 n) = 1;  e1 : rp (C1 n) (C1 n) = 1
  --> e2 : rp (C2 n) (C2 n) = 1;  e3 : rp (C3 n) (C3 n) = 1;  e4 : rp (C4 n) (C4 n) = 1
  refine ⟨_,⟨fun a => (A a).r n,?_⟩,l⟩
  --> ⊢ ∀ a < 5, ∀ b < 5, (a < 3 ↔ b < 3) → rp (C a n) (C b n) = if a = b then 1 else 0
  have z1 := o1 n (C0 n) (by simp [rps ((h 1).r n) (a0.r n) (a0.r n),e0])
  --> z1 : rp (C1 n) (C0 n) = 0
  have z4 := o4 n (C3 n) (by simp [rps ((h 4).r n) (a3.r n) (a3.r n),e3])
  --> z4 : rp (C4 n) (C3 n) = 0
  have z2 := o2 n (C0 n) (by simp [rps (b.r n) (a1.r n) (a0.r n),rps ((h 2).r n) (a0.r n) (a0.r n),e0,z1])
  --> z2 : rp (C2 n) (C0 n) = 0
  have z3 := o2 n (C1 n) (by simp [rps (b.r n) (a1.r n) (a1.r n),rps ((h 2).r n) (a0.r n) (a1.r n),e1,(rpc _ _).trans z1])
  --> z3 : rp (C2 n) (C1 n) = 0
  intro a ha b hb
  --> a : ℕ;  ha : a < 5;  b : ℕ;  hb : b < 5
  interval_cases a <;> interval_cases b <;> simp [C,e0,e1,e2,e3,e4,z1,z2,z3,z4] <;> rw [rpc] <;> simp only [z1,z2,z3,z4]
end
noncomputable section
open MeasureTheory Set Filter Topology Metric
open scoped ENNReal
set_option maxHeartbeats 1000000
open Numerics Function
def un (x : Space) := ‖x‖⁻¹ • x
lemma uns {r : ℝ} (h : 0<r) (w : Sp) : un (r • w.1)=w := by rw [un,nsm h,inv_smul_smul₀ h.ne']
def ob (f : ℝ → ℝ) (m : Fin 4) (x : Space) := (√ka)⁻¹*f ‖x‖*YY m (un x)
lemma kq : (√ka)⁻¹^2=ka⁻¹ := by simp [ka_pos.le]
lemma obm (f g a b x y) : ob f a x*ob g b y=ka⁻¹*(f ‖x‖*g ‖y‖)*(YY a (un x)*YY b (un y)) := by rw [← kq,ob,ob]; /-> ⊢ (√ka)⁻¹ * f ‖x‖ * YY a (un x) * ((√ka)⁻¹ * g ‖y‖ * YY b (un y)) = (√ka)⁻¹ ^ 2 * (f ‖x‖ * g ‖y‖) * (YY a (un x) * YY b (un y)) -/ ring
lemma pol {f : Space → ℝ} (g : ℝ → ℝ) (h : Integrable f) (z : ∀ x, 3.55<‖x‖ → f x=0) (e : ∀ r, 0<r → r ≤ 3.55 → r^2*∫ w, f (r • w.1) ∂sg=g r/ka) : ∫ x, f x=∫ r, g r ∂nu := by
  have := (polarL h z e).2
  --> this : ∫ (x : ℝ), (fun r => g r / ka) x ∂nu = (∫ (x : Space), f x) / ka
  rw [integral_div,div_left_inj' ka_pos.ne'] at this; /-> this : ∫ (a : ℝ), g a ∂nu = ∫ (x : Space), f x -/ exact this.symm
section
variable {f g : ℝ → ℝ}
lemma Ra.mul (h : Ra f) (k : Ra g) : Ra fun r => f r*g r := ⟨h.s.mul k.s,h.z.mono fun r z => by simp [z],fun r z => by simp [h.o r z]⟩
lemma Ra.b (h : Ra f) : BC fun x : Space => f ‖x‖ := bc (h.s.continuous.comp continuous_norm) (.intro (isCompact_closedBall 0 3.55) fun x z => h.o _ (by simpa using z))
lemma Ra.sm (h : Ra f) (m) : Sm (ob f m) := by
  refine contDiff_iff_contDiffAt.2 fun x => ?_
  --> x : Space  ⊢ ContDiffAt ℝ (↑⊤) (ob f m) x
  by_cases z : x=0
  --> z : x = 0
  · subst z; /-> ⊢ ContDiffAt ℝ (↑⊤) (ob f m) 0 -/ exact (contDiffAt_const (c:=0)).congr_of_eventuallyEq ((tendsto_norm_zero.eventually h.z).mono fun x z => by simp [ob,z])
  --> z : ¬x = 0
  have n : ContDiffAt ℝ (⊤:ℕ∞) (fun x : Space => ‖x‖) x := contDiffAt_norm ℝ z
  exact (contDiffAt_const.mul (h.s.contDiffAt.comp x n)).mul ((YE m).1.contDiffAt.comp x ((n.inv (by simpa)).smul contDiffAt_id))
lemma Ra.bo (h : Ra f) (m) : BC (ob f m) := bc (h.sm m).continuous h.b.c.mul_left.mul_right
lemma obo (h : Ra f) (k : Ra g) (a b) : ∫ x, ob f a x*ob g b x=rp f g*if a=b then 1 else 0 := by
  rw [rp,← integral_mul_const]
  --> ⊢ ∫ (x : Space), ob f a x * ob g b x = ∫ (a_1 : ℝ), a_1 ^ 2 * (f a_1 * g a_1) * if a = b then 1 else 0 ∂nu
  refine pol _ ((h.bo a).mul (k.bo b)).int (fun x z => by simp [ob,h.o _ z]) fun r p _ => ?_
  --> r : ℝ;  p : 0 < r;  x✝ : r ≤ 3.55
  --> ⊢ r ^ 2 * ∫ (w : ↑Sp), ob f a (r • ↑w) * ob g b (r • ↑w) ∂sg = (r ^ 2 * (f r * g r) * if a = b then 1 else 0) / ka
  simp only [obm,nsm p,uns p,integral_const_mul]; rw [← ip,Yo]; /-> ⊢ r ^ 2 * (ka⁻¹ * (f r * g r) * if a = b then 1 else 0) = (r ^ 2 * (f r * g r) * if a = b then 1 else 0) / ka -/ ring
lemma ob1 (h : Ra f) (m) : (∫ x, kin (ob f m) x)-18*NN (fun x => ob f m x*ob f m x) 0=E1 (ll m) f := by
  have I := (hi (kini (h.sm m) (h.bo m).c)).sub ((hNN ((h.bo m).mul (h.bo m)) 0).mul 18)
  --> I : HI volume (fun x => kin (ob f m) x - 18 * (1 / ‖x - 0‖ * (ob f m x * ob f m x))) ((∫ (x : Space), kin (ob f m) x) - 18 * NN (fun x => ob f m x * ob f m x) 0)
  rw [← I.2]; refine pol _ I.1 (fun x z => ?_) fun r p _ => ?_
  --> x : Space;  z : 3.55 < ‖x‖  ⊢ kin (ob f m) x - 18 * (1 / ‖x - 0‖ * (ob f m x * ob f m x)) = 0
  · have : ob f m=ᶠ[𝓝 x] fun _ => 0 := ((continuous_norm.tendsto x).eventually_const_lt z).mono fun y z => by simp [ob,h.o _ z]
    --> this : ob f m =ᶠ[𝓝 x] fun x => 0
    simp [kin,this.fderiv_eq,this.eq_of_nhds]
  --> r : ℝ;  p : 0 < r;  x✝ : r ≤ 3.55
  --> ⊢ r ^ 2 * ∫ (w : ↑Sp), kin (ob f m) (r • ↑w) - 18 * (1 / ‖r • ↑w - 0‖ * (ob f m (r • ↑w) * ob f m (r • ↑w))) ∂sg = (1 / 2 * (rd f r * rd f r) + (↑(ll m) - 18 * r) * (f r * f r)) / ka
  have s := (YE m).1
  --> s : ContDiff ℝ (↑⊤) (YY m)
  rw [← integral_const_mul]
  --> ⊢ ∫ (a : ↑Sp), r ^ 2 * (kin (ob f m) (r • ↑a) - 18 * (1 / ‖r • ↑a - 0‖ * (ob f m (r • ↑a) * ob f m (r • ↑a)))) ∂sg = …
  refine (((((hip s s).mul (1/2*rd f r^2-18*r*f r^2)).add ((hQ s).mul (f r^2/2))).mul ka⁻¹).cg (fun w => ?_) ?_).2
  --> w : ↑Sp
  --> ⊢ ka⁻¹ * ((1 / 2 * rd f r ^ 2 - 18 * r * f r ^ 2) * (YY m ↑w * YY m ↑w) + f r ^ 2 / 2 * Ga (YY m) (YY m) ↑w) = r ^ 2 * (kin (ob f m) (r • ↑w) - 18 * (1 / ‖r • ↑w - 0‖ * (ob f m (r • ↑w) * ob f m (r • ↑w))))
  · have d := (ray (h.sm m) w r).unique ((((h.s.differentiable (by simp) r).hasDerivAt.const_mul (√ka)⁻¹).mul_const (YY m w)).congr_of_eventuallyEq ((lt_mem_nhds p).mono fun t p => by simp only [ob,nsm p,uns p]))
    --> d : (fderiv ℝ (ob f m) (r • ↑w)) ↑w = (√ka)⁻¹ * deriv f r * YY m ↑w
    have D (k) : DD k (fun x => ob f m (r • x)) w=(√ka)⁻¹*f r*DD k (YY m) w := by
      have w1 : ‖w.1‖=1 := by simp
      have n := ((contDiffAt_norm (n:=1) ℝ (ne_zero_of_mem_unit_sphere w)).differentiableAt one_ne_zero).hasFDerivAt
      --> n : HasFDerivAt norm (fderiv ℝ norm ↑w) ↑w
      have z : fderiv ℝ (fun x : Space => ‖x‖) w.1 (AA k w)=0 := by
        have := DFunLike.congr_fun ((n.pow 2).unique (hasStrictFDerivAt_norm_sq w.1).hasFDerivAt) (AA k w)
        --> this : ((2 • ‖↑w‖ ^ (2 - 1)) • fderiv ℝ norm ↑w) ((AA k) ↑w) = (2 • (innerSL ℝ) ↑w) ((AA k) ↑w)
        have o : inner ℝ w.1 (AA k w)=0 := by fin_cases k <;> simp [inn,AAe,ee,nx] <;> ring
        simpa [o] using this
      have a := (((h.s.differentiable (by simp) _).hasDerivAt.comp_hasFDerivAt w.1 (n.const_mul r)).const_mul (√ka)⁻¹).fun_mul ((s.differentiable (by simp) _).hasFDerivAt.comp w.1 (((hasDerivAt_inv (by simp : ‖w.1‖≠0)).comp_hasFDerivAt w.1 n).fun_smul (hasFDerivAt_id w.1)))
      have b := a.congr_of_eventuallyEq (f₁:=fun x => ob f m (r • x)) (.of_forall fun x => by simp [ob,un,norm_smul,abs_of_pos p,smul_smul,p.ne'])
      --> b : HasFDerivAt (fun x => ob f m (r • x)) (((√ka)⁻¹ * (f ∘ fun y => r * ‖y‖) ↑w) • fderiv ℝ (YY m) (((fun y => y⁻¹) ∘ norm) ↑w • id ↑w) ∘SL (((fun y => y⁻¹) ∘ norm) ↑w • ContinuousLinearMap.id ℝ Space + (-(‖↑w‖ ^ 2)⁻¹ • fderiv ℝ norm ↑w).smulRight (id ↑w)) + (YY m ∘ fun i => ((fun y => y⁻¹) ∘ norm) i • id i) ↑w • (√ka)⁻¹ • deriv f (r * ‖↑w‖) • r • fderiv ℝ norm ↑w) ↑w
      rw [DD,b.fderiv]; /-> ⊢ (((√ka)⁻¹ * (f ∘ fun y => r * ‖y‖) ↑w) • fderiv ℝ (YY m) (((fun y => y⁻¹) ∘ norm) ↑w • id ↑w) ∘SL (((fun y => y⁻¹) ∘ norm) ↑w • ContinuousLinearMap.id ℝ Space + (-(‖↑w‖ ^ 2)⁻¹ • fderiv ℝ norm ↑w).smulRight (id ↑w)) + (YY m ∘ fun i => ((fun y => y⁻¹) ∘ norm) i • id i) ↑w • (√ka)⁻¹ • deriv f (r * ‖↑w‖) • r • fderiv ℝ norm ↑w) ((AA k) ↑w) = (√ka)⁻¹ * f r * DD k (YY m) ↑w -/ simp [z,DD]
    rw [mul_sub (r^2),kinp (h.sm m),d,← kq]
    --> ⊢ (√ka)⁻¹ ^ 2 * … = r ^ 2 / 2 * ((√ka)⁻¹ * deriv f r * YY m ↑w) ^ 2 + 1 / 2 * Ga (fun x => ob f m (r • x)) (fun x => ob f m (r • x)) ↑w - r ^ 2 * (18 * …)
    simp only [Ga,D]; simp only [Fin.sum_univ_three,ob,sub_zero,nsm p,uns p,rd]
    generalize (√ka)⁻¹=c; field_simp; /-> c : ℝ  ⊢ c ^ 2 * (r * (r * deriv f r ^ 2 - 2 * 18 * f r ^ 2) * YY m ↑w ^ 2 + f r ^ 2 * (DD 0 (YY m) ↑w ^ 2 + DD 1 (YY m) ↑w ^ 2 + DD 2 (YY m) ↑w ^ 2)) = c ^ 2 * (r ^ 2 * deriv f r ^ 2 * YY m ↑w ^ 2 + f r ^ 2 * (DD 0 (YY m) ↑w ^ 2 + DD 1 (YY m) ↑w ^ 2 + DD 2 (YY m) ↑w ^ 2) - 2 * r * 18 * f r ^ 2 * YY m ↑w ^ 2) -/ ring
  --> ⊢ ka⁻¹ * ((1 / 2 * rd f r ^ 2 - 18 * r * f r ^ 2) * ip (YY m) (YY m) + f r ^ 2 / 2 * QQ (YY m)) = …
  · rw [QQ,ipE (YE m).2,Yo,if_pos rfl]; unfold lam ll; /-> ⊢ ka⁻¹ * (… * 1 + f r ^ 2 / 2 * (↑(if m = 0 then 0 else 1) * (↑(if m = 0 then 0 else 1) + 1) * 1)) = (1 / 2 * (rd f r * rd f r) + (↑(if m = 0 then 0 else 1) - 18 * r) * (f r * f r)) / ka -/ split_ifs <;> push_cast <;> ring
def Pl (l : ℕ) (t : ℝ) : ℝ := if l=0 then 1 else if l=1 then 3*t else 5*(3*t^2-1)/2
lemma Plc (l) : Continuous (Pl l) := by unfold Pl; /-> ⊢ Continuous fun t => if l = 0 then 1 else if l = 1 then 3 * t else 5 * (3 * t ^ 2 - 1) / 2 -/ split_ifs <;> fun_prop
lemma mult {l} (hl : l<3) {r s : ℝ} (p : 0<r) (q : 0<s) (e : Sp) : ∫ w, Pl l (li e w.1)/‖r • e.1-s • w.1‖ ∂sg=(min r s^l/max r s^(l+1)) := by
  have := shell2 (r • e.1) (by rwa [nsm p]) q (fun t => Pl l ((r^2+s^2-t^2)/(2*r*s))) ((Plc l).measurable.comp (by fun_prop))
  --> this : ∫ (w : ↑Sp), Pl l ((r ^ 2 + s ^ 2 - ‖r • ↑e - s • ↑w‖ ^ 2) / (2 * r * s)) / ‖r • ↑e - s • ↑w‖ ∂sg = (∫ (t : ℝ) in |‖r • ↑e‖ - s|..‖r • ↑e‖ + s, Pl l ((r ^ 2 + s ^ 2 - t ^ 2) / (2 * r * s))) / (2 * ‖r • ↑e‖ * s)
  simp only [dsq,sub_sub_cancel,mul_div_cancel_left₀ _ (show 2*r*s≠0 by positivity),nsm p] at this
  --> this : ∫ (w : ↑Sp), Pl l (li ↑e ↑w) / ‖r • ↑e - s • ↑w‖ ∂sg = (∫ (t : ℝ) in |r - s|..r + s, …) / (2 * r * s)
  obtain ⟨c,hc⟩ : ∃ c, c=r^2+s^2 := ⟨_,rfl⟩
  obtain ⟨a,ha⟩ : ∃ a : Fin 3 → ℝ, a=if l=0 then ![1,0,0] else if l=1 then ![3*c/(2*r*s),-3/(2*r*s),0] else ![15*c^2/(8*r^2*s^2)-5/2,-30*c/(8*r^2*s^2),15/(8*r^2*s^2)] := ⟨_,rfl⟩
  have E (t) : Pl l ((r^2+s^2-t^2)/(2*r*s))=∑ i, a i*t^(2*i.1) := by interval_cases l <;> simp [Pl,ha,Fin.sum_univ_three,hc] <;> ring
  rw [this]; simp only [E]
  --> ⊢ (∫ (t : ℝ) in |r - s|..r + s, ∑ i, a i * t ^ (2 * ↑i)) / (2 * r * s) = min r s ^ l / max r s ^ (l + 1)
  rw [intervalIntegral.integral_finset_sum fun i _ => Continuous.intervalIntegrable (by fun_prop) _ _]
  --> ⊢ (∑ i, ∫ (x : ℝ) in |r - s|..r + s, a i * x ^ (2 * ↑i)) / (2 * r * s) = min r s ^ l / max r s ^ (l + 1)
  simp only [intervalIntegral.integral_const_mul,integral_pow,← max_sub_min_eq_abs']
  --> ⊢ (∑ x, a x * (((r + s) ^ (2 * ↑x + 1) - (max r s - min r s) ^ (2 * ↑x + 1)) / (↑(2 * ↑x) + 1))) / (2 * r * s) = min r s ^ l / max r s ^ (l + 1)
  clear this E
  rcases le_total r s with h|h <;> interval_cases l <;> simp [ha,h,Fin.sum_univ_three,hc] <;> field_simp <;> ring
lemma hJ {l} (hl : l<3) (h : Ra f) (k : Ra g) : HI volume (fun p : Space×Space => ka⁻¹^2*(1/‖p.1-p.2‖*(f ‖p.1‖*g ‖p.2‖)*Pl l (li (un p.1) (un p.2)))) (JJ l f g) := by
  obtain ⟨C,c⟩ := (isCompact_closedBall (0:ℝ) 1).exists_bound_of_continuousOn (Plc l).continuousOn
  --> C : ℝ;  c : ∀ x ∈ closedBall 0 1, ‖Pl l x‖ ≤ C
  have u (x) : ‖un x‖ ≤ 1 := by simp [un,norm_smul,inv_mul_le_one]
  have b (x y) := c (li (un x) (un y)) (mem_closedBall_zero_iff.2 ((norm_inner_le_norm (𝕜:=ℝ) _ _).trans (mul_le_one₀ (u x) (norm_nonneg _) (u y))))
  --> b : ∀ (x y : Space), ‖Pl l (li (un x) (un y))‖ ≤ C
  have m : Measurable fun p : Space×Space => Pl l (li (un p.1) (un p.2)) := (Plc l).measurable.comp (Measurable.inner (𝕜:=ℝ) (f:=fun p : Space×Space => un p.1) (g:=fun p => un p.2) (by unfold un; fun_prop) (by unfold un; /-> ⊢ Measurable fun p => ‖p.2‖⁻¹ • p.2 -/ fun_prop))
  have I := ((hCC h.b k.b).1.mul_bdd m.aestronglyMeasurable (.of_forall fun p => b _ _)).const_mul (ka⁻¹^2)
  --> I : Integrable (fun x => ka⁻¹ ^ 2 * (1 / ‖x.1 - x.2‖ * (f ‖x.1‖ * g ‖x.2‖) * Pl l (li (un x.1) (un x.2)))) volume
  refine ⟨I,(integral_prod _ I).trans ?_⟩
  --> ⊢ ∫ (x : Space) (y : Space), ka⁻¹ ^ 2 * (1 / ‖(x, y).1 - (x, y).2‖ * (f ‖(x, y).1‖ * g ‖(x, y).2‖) * Pl l (li (un (x, y).1) (un (x, y).2))) = JJ l f g
  have J : Integrable (fun p : ℝ×ℝ => f p.1*g p.2*kk l p.1 p.2) (nu.prod nu) := by
    obtain ⟨A,a⟩ := (cvf f h.s.continuous).b
    --> A : ℝ;  a : ∀ (n : ℕ), ∀ r ∈ Ioo 0 3.55, ‖f r‖ ≤ A
    obtain ⟨B,b⟩ := (cvf g k.s.continuous).b
    --> B : ℝ;  b : ∀ (n : ℕ), ∀ r ∈ Ioo 0 3.55, ‖g r‖ ≤ B
    refine Integrable.bdd_mul (c:=A*B) (by simpa using (hjm l 0 0).1) (h.s.continuous.fst'.mul k.s.continuous.snd').aestronglyMeasurable ?_
    --> ⊢ ∀ᵐ (x : ℝ × ℝ) ∂nu.prod nu, ‖f x.1 * g x.2‖ ≤ A * B
    filter_upwards [Measure.quasiMeasurePreserving_fst.ae nua,Measure.quasiMeasurePreserving_snd.ae nua] with p x y using norm_mul_le_of_le (a 0 _ x) (b 0 _ y)
  rw [JJ,integral_prod _ J]
  --> ⊢ … = ∫ (x : ℝ), ∫ (y : ℝ), f (x, y).1 * g (x, y).2 * kk l (x, y).1 (x, y).2 ∂nu ∂nu
  refine pol _ I.integral_prod_left (fun x z => by simp [h.o _ z]) fun r p _ => ?_
  --> r : ℝ;  p : 0 < r;  x✝ : r ≤ 3.55
  --> ⊢ r ^ 2 * ∫ (w : ↑Sp), ∫ (y : Space), ka⁻¹ ^ 2 * (1 / ‖(r • ↑w, y).1 - (r • ↑w, y).2‖ * (f ‖(r • ↑w, y).1‖ * g ‖(r • ↑w, y).2‖) * Pl l (li (un (r • ↑w, y).1) (un (r • ↑w, y).2))) ∂sg = (∫ (y : ℝ), f (r, y).1 * g (r, y).2 * kk l (r, y).1 (r, y).2 ∂nu) / ka
  have K (e : Sp) : ∫ y, 1/‖r • e.1-y‖*(f r*g ‖y‖)*Pl l (li e (un y))=∫ s, ka/r^2*(f r*g s*kk l r s) ∂nu := by
    refine pol _ ?_ (fun x z => by simp [k.o _ z]) fun s q _ => ?_
    --> ⊢ Integrable (fun y => 1 / ‖r • ↑e - y‖ * (f r * g ‖y‖) * Pl l (li (↑e) (un y))) volume
    · refine (((hNN k.b (r • e.1)).1.mul_bdd (m.comp (measurable_prodMk_left (x:=r • e.1))).aestronglyMeasurable (.of_forall fun y => b _ _)).const_mul (f r)).congr (.of_forall fun y => ?_)
      --> y : Space
      --> ⊢ (fun x => f r * (1 / ‖x - r • ↑e‖ * g ‖x‖ * ((fun p => Pl l (li (un p.1) (un p.2))) ∘ Prod.mk (r • ↑e)) x)) y = … y
      simp only [comp,uns p,norm_sub_rev y]; /-> ⊢ f r * (1 / ‖r • ↑e - y‖ * g ‖y‖ * Pl l (li (↑e) (un y))) = … -/ ring
    --> s : ℝ;  q : 0 < s;  x✝ : s ≤ 3.55
    --> ⊢ s ^ 2 * ∫ (w : ↑Sp), 1 / ‖r • ↑e - s • ↑w‖ * (f r * g ‖s • ↑w‖) * Pl l (li (↑e) (un (s • ↑w))) ∂sg = ka / r ^ 2 * (f r * g s * kk l r s) / ka
    simp only [nsm q,uns q,show ∀ a b c : ℝ, 1/a*b*c=b*(c/a) by intros; ring,integral_const_mul,mult hl p q,kk]
    --> ⊢ s ^ 2 * (f r * g s * (min r s ^ l / max r s ^ (l + 1))) = ka / r ^ 2 * (f r * g s * (r ^ 2 * s ^ 2 * (min r s ^ l / max r s ^ (l + 1)))) / ka
    have := ka_pos; /-> this : 0 < ka -/ field_simp
  simp only [nsm p,uns p,integral_const_mul,K,integral_const,probReal_univ,one_smul]
  --> ⊢ r ^ 2 * (ka⁻¹ ^ 2 * (ka / r ^ 2 * ∫ (a : ℝ), f r * g a * kk l r a ∂nu)) = (∫ (a : ℝ), f r * g a * kk l r a ∂nu) / ka
  have := ka_pos; field_simp
lemma NNr (h : Ra f) {c : Space} (l : 3.55 ≤ ‖c‖) : NN (fun x => f ‖x‖) c=1/‖c‖*∫ x : Space, f ‖x‖ := by
  have a := polarL (g:=fun r => r^2*f r) h.b.int (fun x => h.o _) fun r p _ => by simp [nsm p]
  --> a : HI nu (fun r => r ^ 2 * f r) ((∫ (x : Space), f ‖x‖) / ka)
  have b := polarL (g:=fun r => 1/‖c‖*(r^2*f r)) (hNN h.b c).1 (fun x z => by simp [h.o _ z]) fun r p q => by
    --> r : ℝ;  p : 0 < r;  q : r ≤ 3.55
    --> ⊢ r ^ 2 * ∫ (w : ↑Sp), 1 / ‖r • ↑w - c‖ * f ‖r • ↑w‖ ∂sg = 1 / ‖c‖ * (r ^ 2 * f r)
    simp only [nsm p,integral_mul_const,norm_sub_rev _ c,(newton c p).2,max_eq_left (q.trans l)]; /-> ⊢ r ^ 2 * (1 / ‖c‖ * f r) = 1 / ‖c‖ * (r ^ 2 * f r) -/ ring
  --> b : HI nu (fun r => 1 / ‖c‖ * (r ^ 2 * f r)) ((∫ (x : Space), 1 / ‖x - c‖ * f ‖x‖) / ka)
  have := b.2.symm.trans (a.mul _).2
  --> this : (∫ (x : Space), 1 / ‖x - c‖ * f ‖x‖) / ka = 1 / ‖c‖ * ((∫ (x : Space), f ‖x‖) / ka)
  rwa [← mul_div_assoc,div_left_inj' ka_pos.ne'] at this
end
def sh : Fin 9 → ℕ := ![0,1,2,3,3,3,4,4,4]
def am : Fin 9 → Fin 4 := ![0,0,0,1,2,3,1,2,3]
def oa (R : ℕ → ℝ → ℝ) (a : Fin 9) := ob (R (sh a)) (am a)
lemma gam (R x y) : ∑ a, oa R a x*oa R a y=ka⁻¹*(R 0 ‖x‖*R 0 ‖y‖+R 1 ‖x‖*R 1 ‖y‖+R 2 ‖x‖*R 2 ‖y‖+3*li (un x) (un y)*(R 3 ‖x‖*R 3 ‖y‖+R 4 ‖x‖*R 4 ‖y‖)) := by
  have this (x y) : 3*li x y=∑ k : Fin 3, YY k.succ x*YY k.succ y := by
    simp only [Ye,mul_mul_mul_comm √3 _ √3]; simp [lie,Fin.sum_univ_three]; /-> ⊢ 3 * (x.ofLp 0 * y.ofLp 0 + x.ofLp 1 * y.ofLp 1 + x.ofLp 2 * y.ofLp 2) = 3 * (x.ofLp 0 * y.ofLp 0) + 3 * (x.ofLp 1 * y.ofLp 1) + 3 * (x.ofLp 2 * y.ofLp 2) -/ ring
  rw [this]; simp only [oa,obm]; generalize ka⁻¹=c; simp [Fin.sum_univ_succ,sh,am,Y0]; /-> c : ℝ  ⊢ (long) -/ ring
def rho (R : ℕ → ℝ → ℝ) (r : ℝ) := ka⁻¹*(R 0 r*R 0 r+R 1 r*R 1 r+R 2 r*R 2 r+3*(R 3 r*R 3 r+R 4 r*R 4 r))
def om (R : ℕ → ℝ → ℝ) (A : Fin 13) (a : Fin 9) (x : Space) := oa R a (x-RR A)
lemma CCs (f g : Space → ℝ) (c) : CC (fun x => f (x-c)) (fun x => g (x-c))=CC f g := by
  have := integral_sub_right_eq_self (μ:=(volume : Measure Space).prod volume) (fun p : Space×Space => 1/‖p.1-p.2‖*(f p.1*g p.2)) (c,c)
  --> this : ∫ (x : Space × Space), 1 / ‖(x - (c, c)).1 - (x - (c, c)).2‖ * (f (x - (c, c)).1 * g (x - (c, c)).2) ∂volume.prod volume = ∫ (x : Space × Space), 1 / ‖x.1 - x.2‖ * (f x.1 * g x.2) ∂volume.prod volume
  simpa [CC,Measure.volume_eq_prod] using this
section
variable {R : ℕ → ℝ → ℝ} (h : OR R)
include h
lemma gad (x) : ∑ a, oa R a x*oa R a x=rho R ‖x‖ := by
  rw [gam,rho]; by_cases z : x=0
  --> z : x = 0
  --> ⊢ ka⁻¹ * (R 0 ‖x‖ * R 0 ‖x‖ + R 1 ‖x‖ * R 1 ‖x‖ + R 2 ‖x‖ * R 2 ‖x‖ + 3 * li (un x) (un x) * (R 3 ‖x‖ * R 3 ‖x‖ + R 4 ‖x‖ * R 4 ‖x‖)) = ka⁻¹ * (R 0 ‖x‖ * R 0 ‖x‖ + R 1 ‖x‖ * R 1 ‖x‖ + R 2 ‖x‖ * R 2 ‖x‖ + 3 * (R 3 ‖x‖ * R 3 ‖x‖ + R 4 ‖x‖ * R 4 ‖x‖))
  · simp [z,(h.1 _).z.self_of_nhds]
  --> z : ¬x = 0
  --> ⊢ ka⁻¹ * (R 0 ‖x‖ * R 0 ‖x‖ + R 1 ‖x‖ * R 1 ‖x‖ + R 2 ‖x‖ * R 2 ‖x‖ + 3 * li (un x) (un x) * (R 3 ‖x‖ * R 3 ‖x‖ + R 4 ‖x‖ * R 4 ‖x‖)) = ka⁻¹ * (R 0 ‖x‖ * R 0 ‖x‖ + R 1 ‖x‖ * R 1 ‖x‖ + R 2 ‖x‖ * R 2 ‖x‖ + 3 * (R 3 ‖x‖ * R 3 ‖x‖ + R 4 ‖x‖ * R 4 ‖x‖))
  have : li (un x) (un x)=1 := (real_inner_self_eq_norm_sq (un x)).trans (by simp [un,norm_smul,z])
  rw [this,mul_one]
lemma rhor : Ra (rho R) := ⟨by have := fun a => (h.1 a).s; unfold rho; fun_prop,by filter_upwards [(h.1 0).z,(h.1 1).z,(h.1 2).z,(h.1 3).z,(h.1 4).z] with r a b c d e; simp [rho,a,b,c,d,e],fun r z => by simp [rho,(h.1 _).o r z]⟩
lemma oab (a) : BC (oa R a) := (h.1 _).bo _
lemma omb (A a) : BC (om R A a) := (oab h a).sh _
lemma oao (a b) : ∫ x, oa R a x*oa R b x=if a=b then 1 else 0 := by
  have K : ∀ a b, sh a<5 ∧ (am a=am b → (sh a<3 ↔ sh b<3) ∧ (sh a=sh b ↔ a=b)) := by decide
  rw [oa,oa,obo (h.1 _) (h.1 _)]; by_cases e : am a=am b
  --> e : am a = am b  ⊢ (rp (R (sh a)) (R (sh b)) * if am a = am b then 1 else 0) = if a = b then 1 else 0
  · rw [h.2 _ (K a a).1 _ (K b b).1 ((K a b).2 e).1]; /-> ⊢ ((if sh a = sh b then 1 else 0) * if am a = am b then 1 else 0) = if a = b then 1 else 0 -/ simp [e,((K a b).2 e).2]
  --> e : ¬am a = am b
  --> ⊢ (rp (R (sh a)) (R (sh b)) * if am a = am b then 1 else 0) = if a = b then 1 else 0
  · rw [if_neg e,if_neg (by grind),mul_zero]
lemma omz {A B} (n : A≠B) (a b x) : om R A a x*om R B b x=0 := by
  have : 3.55<‖x-RR A‖ ∨ 3.55<‖x-RR B‖ := by by_contra! z; /-> z : ‖x - RR A‖ ≤ 3.55 ∧ ‖x - RR B‖ ≤ 3.55  ⊢ False -/ linarith [far2 n x]
  rcases this with z|z <;> simp [om,oa,ob,(h.1 _).o _ z]
lemma Nfar (A) {c} (l : 3.55 ≤ ‖c-RR A‖) : ∫ x, 1/‖x-c‖*rho R ‖x-RR A‖=9*(1/‖c-RR A‖) := by
  have a := NNr (rhor h) l
  --> a : NN (fun x => rho R ‖x‖) (c - RR A) = 1 / ‖c - RR A‖ * ∫ (x : Space), rho R ‖x‖
  rw [((HI.all fun a => hi ((oab h a).mul (oab h a)).int).cg (gad h) (b:=9) (by simp [oao h])).2,NN,← integral_sub_right_eq_self _ (RR A),mul_comm _ (9:ℝ)] at a
  --> a : ∫ (x : Space), 1 / ‖x - RR A - (c - RR A)‖ * rho R ‖x - RR A‖ ∂volume = 9 * (1 / ‖c - RR A‖)
  simpa using a
lemma intra : ∑ a, ∑ b, (2*DI (oa R a) (oa R b)-EX (oa R a) (oa R b))=E2 R := by
  have B (a b) := (oab h a).mul (oab h b)
  --> B : ∀ (a b : Fin 9), BC fun x => oa R a x * oa R b x
  have M (a b) := (h.1 a).mul (h.1 b)
  --> M : ∀ (a b : ℕ), Ra fun r => R a r * R b r
  refine (HI.all fun a => HI.all fun b => ((hCC (B a a) (B b b)).mul 2).sub (hCC (B a b) (B b a))).2.symm.trans ?_
  --> ⊢ ∫ (x : Space × Space), (fun x => ∑ i, ∑ i_1, (2 * (1 / ‖x.1 - x.2‖ * (oa R i x.1 * oa R i x.1 * (oa R i_1 x.2 * oa R i_1 x.2))) - 1 / ‖x.1 - x.2‖ * (oa R i x.1 * oa R i_1 x.1 * (oa R i_1 x.2 * oa R i x.2)))) x = E2 R
  refine ((HI.sum _ fun a _ => HI.sum _ fun b _ => ((hJ (l:=0) (by omega) (M a a) (M b b)).mul _).sub (HI.sum _ fun l hl => (hJ (Finset.mem_range.1 hl) (M a b) (M a b)).mul _)).cg (fun ⟨x,y⟩ => ?_) rfl).2
  --> x✝ : Space × Space;  x y : Space  ⊢ (long)
  dsimp only; generalize 1/‖x-y‖=k
  --> k : ℝ  ⊢ (long)
  trans k*(2*((∑ a, oa R a x*oa R a x)*∑ a, oa R a y*oa R a y)-(∑ a, oa R a x*oa R a y)*∑ a, oa R a x*oa R a y)
  · rw [gad h,gad h,gam,rho,rho]; generalize ka⁻¹=c; simp [Finset.sum_range_succ,xc,an,Pl]; ring
  --> ⊢ k * (2 * ((∑ a, oa R a x * oa R a x) * ∑ a, oa R a y * oa R a y) - (∑ a, oa R a x * oa R a y) * ∑ a, oa R a x * oa R a y) = ∑ i, ∑ i_1, (2 * (k * (oa R i x * oa R i x * (oa R i_1 y * oa R i_1 y))) - k * (oa R i x * oa R i_1 x * (oa R i_1 y * oa R i y)))
  · simp only [Finset.sum_mul_sum]; simp only [Finset.mul_sum,← Finset.sum_sub_distrib]; congr! 2; /-> x✝¹ : Fin 9;  a✝¹ : x✝¹ ∈ Finset.univ;  x✝ : Fin 9;  a✝ : x✝ ∈ Finset.univ  ⊢ k * (2 * (oa R x✝¹ x * oa R x✝¹ x * (oa R x✝ y * oa R x✝ y)) - oa R x✝¹ x * oa R x✝¹ y * (oa R x✝ x * oa R x✝ y)) = 2 * (k * (oa R x✝¹ x * oa R x✝¹ x * (oa R x✝ y * oa R x✝ y))) - k * (oa R x✝¹ x * oa R x✝ x * (oa R x✝ y * oa R x✝¹ y)) -/ ring
lemma pairs (A B) : ∑ a, ∑ b, (2*DI (om R A a) (om R B b)-EX (om R A a) (om R B b))=162*(1/‖RR A-RR B‖)+if A=B then E2 R else 0 := by
  have Z (a b c d) := CCs (fun x => oa R a x*oa R b x) (fun x => oa R c x*oa R d x) (RR A)
  --> Z : ∀ (a b c d : Fin 9), (CC (fun x => oa R a (x - RR A) * oa R b (x - RR A)) fun x => oa R c (x - RR A) * oa R d (x - RR A)) = CC (fun x => oa R a x * oa R b x) fun x => oa R c x * oa R d x
  split_ifs with e
  --> e : A = B
  --> ⊢ ∑ a, ∑ b, (2 * DI (om R A a) (om R B b) - EX (om R A a) (om R B b)) = 162 * (1 / ‖RR A - RR B‖) + E2 R
  · subst e; rw [← intra h]; /-> ⊢ ∑ a, ∑ b, (2 * DI (om R A a) (om R A b) - EX (om R A a) (om R A b)) = 162 * (1 / ‖RR A - RR A‖) + ∑ a, ∑ b, (2 * DI (oa R a) (oa R b) - EX (oa R a) (oa R b)) -/ simp only [sub_self,norm_zero,div_zero,mul_zero,zero_add,DI,EX,om,Z]
  --> e : ¬A = B
  --> ⊢ ∑ a, ∑ b, (2 * DI (om R A a) (om R B b) - EX (om R A a) (om R B b)) = 162 * (1 / ‖RR A - RR B‖) + 0
  have z (a b) : EX (om R A a) (om R B b)=0 := by simp [EX,CC,omz h e]
  simp only [z,sub_zero,← Finset.mul_sum,DI]
  --> ⊢ (2 * ∑ i, ∑ i_1, CC (fun x => om R A i x * om R A i x) fun x => om R B i_1 x * om R B i_1 x) = 162 * (1 / ‖RR A - RR B‖) + 0
  have I := (HI.all fun a => HI.all fun b => hCC ((omb h A a).mul (omb h A a)) ((omb h B b).mul (omb h B b))).cg (g:=fun p => rho R ‖p.1-RR A‖*(1/‖p.2-p.1‖*rho R ‖p.2-RR B‖)) (fun p => by
    --> p : Space × Space
    --> ⊢ ∑ i, ∑ i_1, 1 / ‖p.1 - p.2‖ * (om R A i p.1 * om R A i p.1 * (om R B i_1 p.2 * om R B i_1 p.2)) = rho R ‖p.1 - RR A‖ * (1 / ‖p.2 - p.1‖ * rho R ‖p.2 - RR B‖)
    simp only [← Finset.mul_sum,← Finset.sum_mul,om,gad h,norm_sub_rev p.2 p.1]; ring) rfl
  --> I : HI volume (fun p => rho R ‖p.1 - RR A‖ * (1 / ‖p.2 - p.1‖ * rho R ‖p.2 - RR B‖)) (∑ i, ∑ i_1, CC (fun x => om R A i x * om R A i x) fun x => om R B i_1 x * om R B i_1 x)
  rw [← I.2,Measure.volume_eq_prod,integral_prod _ I.1]
  --> ⊢ 2 * ∫ (x : Space) (y : Space), rho R ‖(x, y).1 - RR A‖ * (1 / ‖(x, y).2 - (x, y).1‖ * rho R ‖(x, y).2 - RR B‖) = 162 * (1 / ‖RR A - RR B‖) + 0
  have K (x) : rho R ‖x-RR A‖*∫ y, 1/‖y-x‖*rho R ‖y-RR B‖=9*(1/‖x-RR B‖*rho R ‖x-RR A‖) := by
    by_cases z : 3.55<‖x-RR A‖
    --> z : 3.55 < ‖x - RR A‖
    · simp [(rhor h).o _ z]
    --> z : ¬3.55 < ‖x - RR A‖
    rw [Nfar h B (by linarith [far2 e x])]; /-> ⊢ rho R ‖x - RR A‖ * (9 * (1 / ‖x - RR B‖)) = 9 * (1 / ‖x - RR B‖ * rho R ‖x - RR A‖) -/ ring
  simp only [integral_const_mul,K]
  --> ⊢ 2 * (9 * ∫ (a : Space), 1 / ‖a - RR B‖ * rho R ‖a - RR A‖) = 162 * (1 / ‖RR A - RR B‖) + 0
  rw [Nfar h A (by linarith [far (Ne.symm e)]),norm_sub_rev]; /-> ⊢ 2 * (9 * (9 * (1 / ‖RR A - RR B‖))) = 162 * (1 / ‖RR A - RR B‖) + 0 -/ ring
lemma ones (A) : ∑ a, h1 (om R A a)=∑ a∈Finset.range 5, (1+2*an a)*E1 (an a) (R a)-162*∑ B, 1/‖RR A-RR B‖ := by
  have K (a) : ∫ x, kin (om R A a) x=∫ x, kin (oa R a) x := by
    rw [← integral_sub_right_eq_self (kin (oa R a)) (RR A)]; unfold om; /-> ⊢ ∫ (x : Space), kin (fun x => oa R a (x - RR A)) x = ∫ (x : Space), kin (oa R a) (x - RR A) ∂volume -/ simp only [kin,sub_eq_add_neg,fderiv_comp_add_right]
  have N (B) : ∑ a, NN (fun x => om R A a x*om R A a x) (RR B)=9*(1/‖RR A-RR B‖)+if A=B then ∑ a, NN (fun x => oa R a x*oa R a x) 0 else 0 := by
    split_ifs with e
    --> e : A = B  ⊢ … = 9 * (1 / ‖RR A - RR B‖) + …
    · subst e; simp only [sub_self,norm_zero,div_zero,mul_zero,zero_add,NN,sub_zero]
      --> ⊢ ∑ a, ∫ (x : Space), 1 / ‖x - RR A‖ * (om R A a x * om R A a x) = ∑ a, ∫ (x : Space), 1 / ‖x‖ * (oa R a x * oa R a x)
      exact Finset.sum_congr rfl fun a _ => integral_sub_right_eq_self (fun x => 1/‖x‖*(oa R a x*oa R a x)) _
    --> e : ¬A = B  ⊢ ∑ a, NN (fun x => om R A a x * om R A a x) (RR B) = 9 * (1 / ‖RR A - RR B‖) + 0
    rw [← (HI.all fun a => hNN ((omb h A a).mul (omb h A a)) _).2]
    --> ⊢ ∫ (x : Space), (fun x => ∑ i, 1 / ‖x - RR B‖ * (om R A i x * om R A i x)) x = 9 * (1 / ‖RR A - RR B‖) + 0
    simp only [← Finset.mul_sum,om,gad h]
    --> ⊢ ∫ (x : Space), 1 / ‖x - RR B‖ * rho R ‖x - RR A‖ = 9 * (1 / ‖RR A - RR B‖) + 0
    rw [Nfar h A (by linarith [far (Ne.symm e)]),norm_sub_rev,add_zero]
  have E : ∑ a, ((∫ x, kin (oa R a) x)-18*NN (fun x => oa R a x*oa R a x) 0)=∑ a∈Finset.range 5, (1+2*an a)*E1 (an a) (R a) := by
    simp only [oa,ob1 (h.1 _)]; simp [Fin.sum_univ_succ,Finset.sum_range_succ,sh,am,ll,an]; /-> ⊢ E1 0 (R 0) + (E1 0 (R 1) + (E1 0 (R 2) + (E1 1 (R 3) + (E1 1 (R 3) + (E1 1 (R 3) + (E1 1 (R 4) + (E1 1 (R 4) + E1 1 (R 4)))))))) = E1 0 (R 0) + E1 0 (R 1) + E1 0 (R 2) + (1 + 2) * E1 1 (R 3) + (1 + 2) * E1 1 (R 4) -/ ring
  rw [← E]; simp only [h1,K,Finset.sum_sub_distrib,← Finset.mul_sum]
  --> ⊢ (∑ x, ∫ (x_1 : Space), kin (oa R x) x_1) - 18 * ∑ i, ∑ A_1, NN (fun x => om R A i x * om R A i x) (RR A_1) = (∑ x, ∫ (x_1 : Space), kin (oa R x) x_1) - 18 * ∑ i, NN (fun x => oa R i x * oa R i x) 0 - 162 * ∑ B, 1 / ‖RR A - RR B‖
  rw [Finset.sum_comm]; simp only [N,Finset.sum_add_distrib,← Finset.mul_sum,Finset.sum_ite_eq,Finset.mem_univ,if_true]; /-> ⊢ … - 18 * (9 * ∑ i, 1 / ‖RR A - RR i‖ + ∑ a, NN (fun x => oa R a x * oa R a x) 0) = … - 18 * ∑ a, NN (fun x => oa R a x * oa R a x) 0 - 162 * ∑ i, 1 / ‖RR A - RR i‖ -/ ring
lemma upperb : ∃ F, (molecule 234 117 nuclei).IsState F ∧ (molecule 234 117 nuclei).energy F=13*EA R := by
  obtain ⟨e,he⟩ : ∃ e : Fin 234 ≃ Fin 2×Fin 13×Fin 9, ∀ i, (e i).1.1=i.1/117 := ⟨(finProdFinEquiv (m:=2) (n:=117)).symm.trans ((Equiv.refl _).prodCongr (finProdFinEquiv (m:=13) (n:=9)).symm),fun _ => rfl⟩
  have O : ON (fun i => (e i).1) fun i => om R (e i).2.1 (e i).2.2 := ⟨fun i => ((h.1 _).sm _).comp (contDiff_id.sub contDiff_const),fun i => omb h _ _,fun i j z => by
    --> i j : Fin 234;  z : (e i).1 = (e j).1
    --> ⊢ ∫ (x : Space), om R (e i).2.1 (e i).2.2 x * om R (e j).2.1 (e j).2.2 x = if i = j then 1 else 0
    by_cases k : (e i).2.1=(e j).2.1
    --> k : (e i).2.1 = (e j).2.1
    · simp only [om,k]; rw [integral_sub_right_eq_self (fun x => oa R _ x*oa R _ x),oao h]
      --> ⊢ (if (e i).2.2 = (e j).2.2 then 1 else 0) = if i = j then 1 else 0
      exact if_congr (by rw [← e.injective.eq_iff]; simp only [Prod.ext_iff,z,k,true_and]) rfl rfl
    --> k : ¬(e i).2.1 = (e j).2.1
    · rw [if_neg (by grind)]; /-> ⊢ ∫ (x : Space), om R (e i).2.1 (e i).2.2 x * om R (e j).2.1 (e j).2.2 x = 0 -/ simp [omz h k]⟩
  obtain ⟨F,s,E⟩ := O.state (up:=117) fun i j z => Fin.ext (by rw [he,he]; /-> i j : Fin 234;  z : ↑i < 117 ↔ ↑j < 117  ⊢ ↑i / 117 = ↑j / 117 -/ omega)
  --> F : (Fin 234 → Space) → ℝ;  s : (molecule 234 117 nuclei).IsState F
  --> E : (molecule 234 117 nuclei).energy F = ∑ i, h1 (om R (e i).2.1 (e i).2.2) + 1 / 2 * ∑ i, ∑ j, (DI (om R (e i).2.1 (e i).2.2) (om R (e j).2.1 (e j).2.2) - if (e i).1 = (e j).1 then EX (om R (e i).2.1 (e i).2.2) (om R (e j).2.1 (e j).2.2) else 0) + 162 * rep RR
  refine ⟨F,s,E.trans ?_⟩
  --> ⊢ ∑ i, h1 (om R (e i).2.1 (e i).2.2) + 1 / 2 * ∑ i, ∑ j, (DI (om R (e i).2.1 (e i).2.2) (om R (e j).2.1 (e j).2.2) - if (e i).1 = (e j).1 then EX (om R (e i).2.1 (e i).2.2) (om R (e j).2.1 (e j).2.2) else 0) + 162 * rep RR = 13 * EA R
  simp only [← e.symm.sum_comp,Equiv.apply_symm_apply]
  --> ⊢ ∑ x, h1 (om R x.2.1 x.2.2) + 1 / 2 * ∑ x, ∑ x_1, (DI (om R x.2.1 x.2.2) (om R x_1.2.1 x_1.2.2) - if x.1 = x_1.1 then EX (om R x.2.1 x.2.2) (om R x_1.2.1 x_1.2.2) else 0) + 162 * rep RR = 13 * EA R
  have P : ∑ p : Fin 13×Fin 9, ∑ q : Fin 13×Fin 9, (2*DI (om R p.1 p.2) (om R q.1 q.2)-EX (om R p.1 p.2) (om R q.1 q.2))=162*rep RR+13*E2 R := by
    simp only [Fintype.sum_prod_type]
    --> ⊢ ∑ x, ∑ x_1, ∑ x_2, ∑ x_3, (2 * DI (om R x x_1) (om R x_2 x_3) - EX (om R x x_1) (om R x_2 x_3)) = 162 * rep RR + 13 * E2 R
    conv_lhs => enter [2,A]; rw [Finset.sum_comm]
    --> ⊢ ∑ A, ∑ y, ∑ x, ∑ x_1, (2 * DI (om R A x) (om R y x_1) - EX (om R A x) (om R y x_1)) = 162 * rep RR + 13 * E2 R
    simp only [pairs h]; /-> ⊢ ∑ x, ∑ x_1, (162 * (1 / ‖RR x - RR x_1‖) + if x = x_1 then E2 R else 0) = 162 * rep RR + 13 * E2 R -/ simp [Finset.sum_add_distrib,← Finset.mul_sum,rep]
  have Q : ∑ p : Fin 13×Fin 9, h1 (om R p.1 p.2)=13*∑ a∈Finset.range 5, (1+2*an a)*E1 (an a) (R a)-162*rep RR := by
    simp only [Fintype.sum_prod_type,ones h]; /-> ⊢ ∑ x, (… - 162 * ∑ B, 1 / ‖RR x - RR B‖) = 13 * ∑ a ∈ Finset.range 5, (1 + 2 * an a) * E1 (an a) (R a) - 162 * rep RR -/ simp [← Finset.mul_sum,rep]
  simp only [Fintype.sum_prod_type (α₁:=Fin 2),Fin.sum_univ_two,if_true,zero_ne_one,one_ne_zero,if_false,sub_zero,Finset.sum_add_distrib,Finset.sum_sub_distrib,← Finset.mul_sum,Finset.sum_const_zero,EA] at P ⊢
  --> P : 2 * ∑ i, ∑ i_1, DI (om R i.1 i.2) (om R i_1.1 i_1.2) - ∑ x, ∑ x_1, EX (om R x.1 x.2) (om R x_1.1 x_1.2) = 162 * rep RR + 13 * E2 R
  --> ⊢ (long)
  linarith
end
end

theorem main : Facts → Claim (-7187.9597) ∧ ¬Claim (-6845.3225) := by
  rintro ⟨p,u,l,a,b,c,d,e,f,g,h,-⟩
  --> u : 13 * Numerics.upper < -6845.3225;  l : -7187.9597 < Numerics.lower Numerics.mud
  --> a : ∀ k < 80, 0 < Numerics.bw k ∧ 0 < Numerics.bs k ∧ Numerics.bs k < 2.6000001
  --> b : ∀ j < 32, 0 < Numerics.ew j
  --> c : ∀ i < 140000, ∀ j < 32, 0 < Numerics.ea (i / 100) j ∧ Numerics.ea (i / 100) j + Numerics.rr (i + 1) < 4.4999999
  --> d : Numerics.mud < 0 ∧ Numerics.se 1399 / 2 + Numerics.mud < 0
  --> e : ∀ i < 140000, Numerics.rr i < Numerics.rr (i + 1) ∧ 0 < Numerics.se (i / 100)
  --> f : ∀ l < 3, -1 / 8 < Numerics.uu 0 + Numerics.cen l ∧ Numerics.pp l 1 0 0 < -Numerics.rr 1 / 4
  --> g : ∀ l < 3, Numerics.psd 4 fun a b => Numerics.pp l 140000 a b + ↑(if a = b ∧ 0 < a then 1 else 0)
  --> h : ∀ l < 3, ∀ i < 139999, (Numerics.psd 5 fun a b => Numerics.mm l (i + 1) (i + 1) (i + 1) (i + 1 + 140001) 2 a b) ∧ (Numerics.psd 5 fun a b => Numerics.mm l (i + 1) (i + 1 + 140001) (i + 1) (i + 1 + 1) 1 a b) ∧ Numerics.psd 5 fun a b => Numerics.mm l (i + 1) (i + 1 + 1) (i + 1 + 140001) (i + 1 + 1) 2 a b
  have H : LF := ⟨a,b,c,d,e,f,g,h⟩
  obtain ⟨R,o,k⟩ := trial (by simpa only [rpp] using p) u
  --> R : ℕ → ℝ → ℝ;  o : OR R;  k : 13 * EA R < -6845.3225
  obtain ⟨F,s,E⟩ := upperb o
  --> F : (Fin 234 → Space) → ℝ;  s : (molecule 234 117 nuclei).IsState F
  --> E : (molecule 234 117 nuclei).energy F = 13 * EA R
  have B : ∀ y ∈ (molecule 234 117 nuclei).energy '' {F | (molecule 234 117 nuclei).IsState F}, (-7187.9597:ℝ) ≤ y := by
    rintro _ ⟨G,t,rfl⟩; /-> G : (Fin 234 → Space) → ℝ;  t : G ∈ {F | (molecule 234 117 nuclei).IsState F}  ⊢ -7187.9597 ≤ (molecule 234 117 nuclei).energy G -/ exact l.le.trans (lowerb H t)
  exact ⟨le_csInf ⟨_,F,s,rfl⟩ B,not_le.2 ((csInf_le ⟨_,B⟩ ⟨F,s,E⟩).trans_lt k)⟩
```
